# Current of an exclusion process through a slow bond: bounds proved in Lean

## Problem

In the totally asymmetric exclusion process on sites 1 to 2L, each particle hops one site to the right at rate 1 if that site is empty, except that the hop from L to L+1 has rate 1/3. Particles enter at site 1, if it is empty, and leave from site 2L, both at rate 1. The number is the limit of the stationary current as L goes to infinity.

## Result

The exact value is between 0.20284918466961359549758496 and 0.20284918466961361579421284. The gap is 1.0e-16 of its size. This result is probabilistic: some of the numerical facts use random numbers, and the proof shows that the chance of a false bound passing is at most 10⁻⁹.

## The claim in Lean 4

```lean
import Mathlib

namespace Problem

noncomputable section

def states (L : ℕ) : Finset (Finset ℕ) := (Finset.Icc 1 (2 * L)).powerset

/-- The occupied sites after a hop from `b` to `b + 1` is tried. Bond 0 is the entrance, and bond
`2 * L` the exit. -/
def hop (L b : ℕ) (S : Finset ℕ) : Finset ℕ :=
  if (b = 0 ∨ b ∈ S) ∧ b + 1 ∉ S then (insert (b + 1) (S.erase b)).erase (2 * L + 1) else S

def rate (L b : ℕ) : ℝ := if b = L then 1 / 3 else 1

def Stationary (L : ℕ) (p : Finset ℕ → ℝ) : Prop :=
  (∀ S, 0 ≤ p S) ∧ ∑ S ∈ states L, p S = 1 ∧ ∀ f : Finset ℕ → ℝ,
    ∑ S ∈ states L, ∑ b ∈ Finset.range (2 * L + 1), p S * rate L b * (f (hop L b S) - f S) = 0

/-- The rate at which particles enter. The stationary law is unique, so this set has one element. -/
def current (L : ℕ) : ℝ :=
  sSup {j : ℝ | ∃ p, Stationary L p ∧ j = ∑ S ∈ states L, if 1 ∈ S then 0 else p S}

end

end Problem

noncomputable def value : ℝ :=
  Filter.limsup Problem.current Filter.atTop

def Lower (b : ℝ) : Prop := b ≤ value

def Upper (b : ℝ) : Prop := value ≤ b
```

## Numerical facts for the lower bound

The proof assumes some finite numerical facts, as the proposition `Facts`, with their definitions in the namespace `Numerics`. They were checked in ball arithmetic by a generated program, which isn't shown.

Some assertions are random. `Passes d` says that those hold for a draw `d` of independent uniform numbers, whose law is `Chance.law`. Of them, `Facts` says only that they hold with probability above 10⁻⁹.

## Proof for the lower bound

Comments that start with `-->` or `/->` are Lean's own output: what is new in the first goal and its hypotheses before the next tactic, apart from very long entries. In them, … is a subterm that hasn't changed since that goal or hypothesis was last shown.

```lean
-- Left out here: 44 repetitive declarations (digT, OpT, sizeT, …, Te).
section
open Finset
macro (priority := high) "∑ " i:ident " < " n:term ", " b:term:67 : term => `(∑ $i:ident ∈ Finset.range $n, $b)
macro "om!" : term => `(by omega)
macro "pos!" : term => `(by positivity)
macro "lin!" : term => `(by linarith)
open Lean.Parser.Tactic in
macro "so " "[" l:(simpStar <|> simpErase <|> simpLemma),* "]" a:(location)? : tactic =>
  let l : Lean.Syntax.TSepArray ``simpLemma "," := ⟨l.1⟩
  `(tactic| simp (disch := omega) only [↓reduceIte, true_and, and_true, true_or, or_true, if_pos, if_neg, $l,*] $[$a]?)
macro "lcomb " e:term : tactic => `(tactic| linear_combination $e:term)
macro:max a:num "^^" b:num : term => pure (Lean.Syntax.mkNumLit (toString (a.getNat^b.getNat)))
abbrev Vec := ℕ → ℝ
abbrev Mat := ℕ → ℕ → ℝ
namespace Numerics
section
variable {α : Type} [AddCommMonoid α] {n m : ℕ} {f g : ℕ → α}
lemma sC (h : ∀ i<n, f i = g i) : ∑ i<n, f i = ∑ i<n, g i := sum_congr rfl (by simpa)
@[congr high] lemma sC' (e : n = m) (h : ∀ i, i< m → f i = g i) : (range n).sum f = (range m).sum g := e ▸ sC (e ▸ h)
lemma sZ (h : ∀ i<n, f i = 0) : ∑ i<n, f i = 0 := sum_eq_zero (by simpa)
lemma sOne (k) (hk : k<n) (h : ∀ i<n, i ≠ k → f i = 0) : ∑ i<n, f i = f k := sum_eq_single_of_mem k (by simpa) (by simpa)
lemma sCut (m) (hm : m ≤ n) (h : ∀ i<n, m ≤ i → f i = 0) : ∑ i<n, f i = ∑ i< m, f i := (sum_subset (by simpa) (by simpa)).symm
lemma sMul (m n) (f : ℕ → α) : ∑ i< m*n, f i = ∑ i<n, ∑ j< m, f (m*i+j) := by
  induction n <;> simp [mul_add, sum_range_add, *]
lemma sDiv (m) (h : m ∣ n) (f : ℕ → α) : ∑ i<n, f i = ∑ i<n/m, ∑ j< m, f (m*i+j) := by rw [← sMul, Nat.mul_div_cancel' h]
lemma s2 (f : ℕ → α) : ∑ i<2, f i = f 0 + f 1 := by simp [sum_range_succ]
lemma s3 (f : ℕ → α) : ∑ i<3, f i = f 0 + f 1 + f 2 := by simp [sum_range_succ]
lemma s4 (f : ℕ → α) : ∑ i<4, f i = f 0 + f 1 + f 2 + f 3 := by simp [sum_range_succ]
lemma sMid (a m) (hm : a+m ≤ n) (h : ∀ i<n, i<a ∨ a+m ≤ i → f i = 0) : ∑ i<n, f i = ∑ i< m, f (a+i) := by
  rw [sCut _ hm fun i hi _ => h i hi om!, sum_range_add, sZ fun i _ => h i om! om!, zero_add]
lemma sIte (hm : m ≤ n) : ∑ i<n, (if i< m then f i else 0) = ∑ i< m, f i := by
  rw [sCut m hm fun i _ _ => if_neg om!]; /-> ⊢ (∑ i ∈ range m, if i < m then f i else 0) = ∑ i ∈ range m, f i -/ so [if_pos]
end
variable {n m : ℕ} {f g e : Vec}
@[gcongr high] lemma sL (h : ∀ i<n, f i ≤ g i) : ∑ i<n, f i ≤ ∑ i<n, g i := sum_le_sum (by simpa)
lemma sP (h : ∀ i<n, 0 ≤ f i) : 0 ≤ ∑ i<n, f i := sum_nonneg (by simpa)
lemma sN (h : ∀ i<n, f i ≤ 0) : ∑ i<n, f i ≤ 0 := sum_nonpos (by simpa)
lemma sA (h : ∀ i<n, |f i| ≤ e i) : |∑ i<n, f i| ≤ ∑ i<n, e i := (abs_sum_le_sum_abs _ _).trans (sL h)
lemma sD (h : ∀ i<n, |f i - g i| ≤ e i) : |∑ i<n, f i - ∑ i<n, g i| ≤ ∑ i<n, e i := by
  rw [← sum_sub_distrib]; exact sA h
lemma front1 {si0 : Finset ℕ} {f : ℕ → ℕ → ℝ} (h : ∀ j<n, ∑ i0 ∈ si0, f i0 j = g j) : ∑ i0 ∈ si0, ∑ j<n, f i0 j = ∑ j<n, g j :=
  sum_comm.trans (sC h)
lemma front2 {si0 si1 : Finset ℕ} {f : ℕ → ℕ → ℕ → ℝ} (h : ∀ j<n, ∑ i0 ∈ si0, ∑ i1 ∈ si1, f i0 i1 j = g j) : ∑ i0 ∈ si0, ∑ i1 ∈ si1, ∑ j<n, f i0 i1 j = ∑ j<n, g j :=
  (sum_congr rfl fun _ _ => front1 fun _ _ => rfl).trans (front1 h)
lemma front3 {si0 si1 si2 : Finset ℕ} {f : ℕ → ℕ → ℕ → ℕ → ℝ} (h : ∀ j<n, ∑ i0 ∈ si0, ∑ i1 ∈ si1, ∑ i2 ∈ si2, f i0 i1 i2 j = g j) : ∑ i0 ∈ si0, ∑ i1 ∈ si1, ∑ i2 ∈ si2, ∑ j<n, f i0 i1 i2 j = ∑ j<n, g j :=
  (sum_congr rfl fun _ _ => front2 fun _ _ => rfl).trans (front1 h)
lemma front4 {si0 si1 si2 si3 : Finset ℕ} {f : ℕ → ℕ → ℕ → ℕ → ℕ → ℝ} (h : ∀ j<n, ∑ i0 ∈ si0, ∑ i1 ∈ si1, ∑ i2 ∈ si2, ∑ i3 ∈ si3, f i0 i1 i2 i3 j = g j) : ∑ i0 ∈ si0, ∑ i1 ∈ si1, ∑ i2 ∈ si2, ∑ i3 ∈ si3, ∑ j<n, f i0 i1 i2 i3 j = ∑ j<n, g j :=
  (sum_congr rfl fun _ _ => front3 fun _ _ => rfl).trans (front1 h)
lemma front5 {si0 si1 si2 si3 si4 : Finset ℕ} {f : ℕ → ℕ → ℕ → ℕ → ℕ → ℕ → ℝ} (h : ∀ j<n, ∑ i0 ∈ si0, ∑ i1 ∈ si1, ∑ i2 ∈ si2, ∑ i3 ∈ si3, ∑ i4 ∈ si4, f i0 i1 i2 i3 i4 j = g j) : ∑ i0 ∈ si0, ∑ i1 ∈ si1, ∑ i2 ∈ si2, ∑ i3 ∈ si3, ∑ i4 ∈ si4, ∑ j<n, f i0 i1 i2 i3 i4 j = ∑ j<n, g j :=
  (sum_congr rfl fun _ _ => front4 fun _ _ => rfl).trans (front1 h)
lemma front6 {si0 si1 si2 si3 si4 si5 : Finset ℕ} {f : ℕ → ℕ → ℕ → ℕ → ℕ → ℕ → ℕ → ℝ} (h : ∀ j<n, ∑ i0 ∈ si0, ∑ i1 ∈ si1, ∑ i2 ∈ si2, ∑ i3 ∈ si3, ∑ i4 ∈ si4, ∑ i5 ∈ si5, f i0 i1 i2 i3 i4 i5 j = g j) : ∑ i0 ∈ si0, ∑ i1 ∈ si1, ∑ i2 ∈ si2, ∑ i3 ∈ si3, ∑ i4 ∈ si4, ∑ i5 ∈ si5, ∑ j<n, f i0 i1 i2 i3 i4 i5 j = ∑ j<n, g j :=
  (sum_congr rfl fun _ _ => front5 fun _ _ => rfl).trans (front1 h)
lemma front7 {si0 si1 si2 si3 si4 si5 si6 : Finset ℕ} {f : ℕ → ℕ → ℕ → ℕ → ℕ → ℕ → ℕ → ℕ → ℝ} (h : ∀ j<n, ∑ i0 ∈ si0, ∑ i1 ∈ si1, ∑ i2 ∈ si2, ∑ i3 ∈ si3, ∑ i4 ∈ si4, ∑ i5 ∈ si5, ∑ i6 ∈ si6, f i0 i1 i2 i3 i4 i5 i6 j = g j) : ∑ i0 ∈ si0, ∑ i1 ∈ si1, ∑ i2 ∈ si2, ∑ i3 ∈ si3, ∑ i4 ∈ si4, ∑ i5 ∈ si5, ∑ i6 ∈ si6, ∑ j<n, f i0 i1 i2 i3 i4 i5 i6 j = ∑ j<n, g j :=
  (sum_congr rfl fun _ _ => front6 fun _ _ => rfl).trans (front1 h)
/-- Matches two nested sums in any order. -/
syntax "sperm" : tactic
macro_rules | `(tactic| sperm) => `(tactic| first
  | ((with_reducible_and_instances refine sC fun _ _ => ?_); sperm)
  | ((with_reducible_and_instances refine front1 fun _ _ => ?_); sperm)
  | ((with_reducible_and_instances refine front2 fun _ _ => ?_); sperm)
  | ((with_reducible_and_instances refine front3 fun _ _ => ?_); sperm)
  | ((with_reducible_and_instances refine front4 fun _ _ => ?_); sperm)
  | ((with_reducible_and_instances refine front5 fun _ _ => ?_); sperm)
  | ((with_reducible_and_instances refine front6 fun _ _ => ?_); sperm)
  | ((with_reducible_and_instances refine front7 fun _ _ => ?_); sperm)
  | ring1)
macro "sout" : tactic => `(tactic| try simp (maxSteps := 3000000) only [↓mul_sum, ↓sum_mul, mul_sum, sum_mul, sum_div, ← sum_add_distrib, ← sum_sub_distrib, ← sum_neg_distrib])
macro "sring" : tactic => `(tactic| sout <;> sperm)
def ap (N : ℕ) (A : Mat) (f : Vec) (w : ℕ) := ∑ v<N, A w v * f v
def bil (M N : ℕ) (A : Mat) (y z : Vec) := ∑ i<M, ∑ j<N, y i * A i j * z j
lemma nearT {a b c d e : ℝ} (h : |a-b| ≤ d) (k : |b-c| ≤ e) : |a-c| ≤ d+e := by linarith [abs_sub_le a b c]
lemma nearM {a b e : ℝ} (c) (h : |a-b| ≤ e) : |c*a-c*b| ≤ |c| *e := by rw [← mul_sub, abs_mul]; gcongr
lemma dv {m i j : ℕ} (h : j< m) : (m*i+j)/m = i := by rw [Nat.mul_add_div om!, Nat.div_eq_of_lt h]; rfl
lemma md {m i j : ℕ} (h : j< m) : (m*i+j)%m = j := by rw [Nat.mul_add_mod, Nat.mod_eq_of_lt h]
lemma dm (m w : ℕ) (h : 0< m := by omega) : ∃ i, ∃ j< m, w = m*i+j := ⟨_,_,Nat.mod_lt w h,(Nat.div_add_mod w m).symm⟩
lemma discr {a b c : ℝ} (h : ∀ t, 2*t*b ≤ t^2*a+c) : b^2 ≤ a*c := …  -- left out, as it's much like another proof
lemma spectral {ι} [Fintype ι] [DecidableEq ι] (A : ι → ι → ℝ) (h : ∀ i j, A i j = A j i) : ∃ (l : ι → ℝ) (v : Matrix ι ι ℝ),
    v*v.transpose = 1 ∧ ∀ y : ι → ℝ, ∑ i, ∑ j, y i*A i j*y j = ∑ k, l k*(v.mulVec y k)^2 := by
  have H : (Matrix.of A).IsHermitian := by ext i j; /-> i j : ι  ⊢ (Matrix.of A).conjTranspose i j = Matrix.of A i j -/ exact h j i
  refine ⟨H.eigenvalues, star H.eigenvectorUnitary.1, H.eigenvectorUnitary.2.1, fun y => ?_⟩
  --> y : ι → ℝ
  --> ⊢ ∑ i, ∑ j, y i * A i j * y j = ∑ k, H.eigenvalues k * (star ↑H.eigenvectorUnitary).mulVec y k ^ 2
  have e (i j) : A i j = ∑ k, H.eigenvectorUnitary i k * H.eigenvalues k * H.eigenvectorUnitary j k := by
    refine (congrFun₂ H.spectral_theorem i j).trans ?_
    --> ⊢ ((Unitary.conjStarAlgAut ℝ (Matrix ι ι ℝ)) H.eigenvectorUnitary) (Matrix.diagonal (RCLike.ofReal ∘ H.eigenvalues)) i j = …
    rw [Unitary.conjStarAlgAut_apply, Matrix.mul_apply]; /-> ⊢ ∑ j_1, (↑H.eigenvectorUnitary * Matrix.diagonal (RCLike.ofReal ∘ H.eigenvalues)) i j_1 * star (↑H.eigenvectorUnitary) j_1 j = … -/ simp
  simp only [e, sq, Matrix.mulVec, dotProduct, mul_sum, sum_mul, Matrix.star_apply, star_trivial]
  --> ⊢ ∑ x, ∑ x_1, ∑ i, y x * (↑H.eigenvectorUnitary x i * H.eigenvalues i * ↑H.eigenvectorUnitary x_1 i) * y x_1 = ∑ x, ∑ x_1, ∑ i, H.eigenvalues x * (↑H.eigenvectorUnitary i x * y i * (↑H.eigenvectorUnitary x_1 x * y x_1))
  symm; rw [sum_comm]; congr! 1; rw [sum_comm]; congr! 2; /-> x✝² : ι;  a✝² : x✝² ∈ univ;  x✝¹ : ι;  a✝¹ : x✝¹ ∈ univ;  x✝ : ι;  a✝ : x✝ ∈ univ  ⊢ H.eigenvalues x✝ * (↑H.eigenvectorUnitary x✝¹ x✝ * y x✝¹ * (↑H.eigenvectorUnitary x✝² x✝ * y x✝²)) = y x✝² * (↑H.eigenvectorUnitary x✝² x✝ * H.eigenvalues x✝ * ↑H.eigenvectorUnitary x✝¹ x✝) * y x✝¹ -/ ring

end Numerics
end

section -- S.VM0


noncomputable section
namespace Numerics
set_option maxHeartbeats 800000
open Finset Gen
set_option allowUnsafeReducibility true in attribute [irreducible] UD SD CELL JT LT OX XD JO SN SP chop
lemma ok {P : Prop} {_ : Decidable P} (h : (if P then 1 else 0) = (1:ℕ)) : P := by simpa using h
section
variable (T : ℕ → ℕ) (p t0 : ℕ)
def rdw (e j : ℕ) := if 1<e then T (e-j) else 5
def rp (e : ℕ) := rdw T (min e (p-1)) 0
def rd (z : ℕ) := if z<p then T z else 0
def wm (t u : ℕ) := t%2^^32*(u%2^^32) + min (t/2^^35*(u/2^^35)) 2^^58
def wlo (g h c d : ℕ) := (rdw T g c+rdw T h d)%2^^32*((rdw T g d+rdw T h c)%2^^32)
def whi (g h c d : ℕ) := min ((rdw T g c+rdw T h d)/2^^35*((rdw T g d+rdw T h c)/2^^35)) 2^^58
def wk (g h c d : ℕ) := wm (rdw T g c + rdw T h d) (rdw T g d + rdw T h c)
def quad (g h : ℕ) := wlo T g h 0 1+wlo T g h 2 3+wlo T g h 4 5+wlo T g h 6 7+min (min (min (whi T g h 0 1+whi T g h 2 3) 2^^59+whi T g h 4 5) 864691128455135232+whi T g h 6 7) 2^^60
def raw (e f n : ℕ) := ∑ k<n, if 4096<e ∧ 4096<f ∧ k<256 then quad T (e-min (min k 255*8) 2048) (f-min (min k 255*8) 2048) else
  4294967296*4294967296 + pad 0 0 0 0 0 0 0 0 0 0 0 0 0 0 0 0 0 0 0 0 0 0
def corr (a u n : ℕ) := rp T p (a+u-1+n) - if u=0 then 0 else rp T p (a+u-1)
def seg (x y i j J n : ℕ) := csub (csub (raw T (min (row x i+16*(J-lo x+n)-1) (p-1)) (min (row y j+16*(J-lo y+n)-1) (p-1)) (2*n) + 2^^61)
  (corr T p (row x i+16*(x%128)) (J-lo x) n) + csub (146375783982563328*n+2^^63) (corr T p (row y j+16*(y%128)) (J-lo y) n)) 10952754293765046272
def segs (x y i j J n : ℕ) := if n ≤ 48 then seg T p x y i j J n else csub (seg T p x y i j J 48 + seg T p x y i j (J+48) (n-48)) (2^^59)
def pair (x y i j : ℕ) := if meet x y = 0 then 2^^59 else segs T p x y i j (max (lo x) (lo y)) (meet x y)
def ds (e f Z x : ℕ) (G : ℕ → ℕ) := let a := f+x%65536; if a ≤ e then G (if 1<e then T (min a e-0) else 5) else Z
def sum8 (e f Z g : ℕ) (F : ℕ → ℕ → ℕ) := let d (G c) := F (rdw SP g c) (ds T e f Z (rdw SP g c) G)
  let a := d (·%2^^32); let b := d (·/2^^35); a 1+b 2+a 3+b 4+a 5+b 6+a 7+b 8
def squad (e f Z g : ℕ) := let v := rdw SP g 0+sum8 T e f Z g (·/2^^36*·); let t := sum8 T e f Z g fun _ d => d
  if 67633152*t ≤ v ∧ t ≤ 18446744073709551615 then v-67633152*t else 2^^32*2^^32
def spar (e f Z h n : ℕ) := ∑ k<n, if 4096<e ∧ 4096<f ∧ f<2^^31 ∧ 4096<h ∧ k<256 then squad T e f Z (h-min (min k 255*9) 2304) else
  2^^32*2^^32+pad 0 0 0 0 0 0 0 0 0 0 0 0 0 0 0 0 0 0 0 0 0 0
def sparse (e f b m n : ℕ) := csub (spar T e f (2^^32*2^^32) b m+(if n=0 then 0 else spar T e f 67633152 (b-9*m) n)+2^^59) ((m+n)*54043195528445952)
def pair0 (x y i j l m : ℕ) := let n := min (x%128) (y%128-lo x); let d := UD (UB t0+x/16384)
  let s := if 0<n ∧ 2<d%4 ∧ d/2^^38%8+lo y<0+1 then SN (d/2^^41*32+i*(x%128)+(n-1)) else 0
  if x%128=0 ∨ y%128=0 ∨ m+8 ≤ l then 2^^59 else if 0< s then sparse T (min (row y j+16*(y%128)-1) (p-1)) (row y j) (s/65536) (s%256) (s/256%256) else if (lo x+lo y)*64+n<49 then csub (csub (raw T (min (row x i+16*n-1) (p-1)) (min (row y j+16*n-1) (p-1)) (2*n)+2^^61)
  (rp T p (row x i+16*(x%128)-1+n))+csub (146375783982563328*n+2^^63) (rp T p (row y j+16*(y%128)-1+n))) 10952754293765046272 else pair T p x y i j
def dvs (t n : ℕ) := if n=1 then t else if n=2 then t/2 else t/n
def mulv (l i j o b : ℕ) := let c := ns o*min b (l+1)
  if need o i j = 1 then csub (∑ t<c, (let m := dvs t (ns o); pair0 T p t0 (strip (jB o (t-ns o*m)+i/32) m) (strip (jA o (t-ns o*m)+j/32) (l-m)) (i%32) (j%32) l m) + (2^^62-c*2^^59)) (c*2^^59-2^^62) else 2^^62
def level (l i j o f : ℕ) := let m (l) := mulv T p t0 l i j o (parts o f); if f%2=0 then m l else carry (m l) (carry (m (l+1)) (m (l+2)))
def term1 (e a k : ℕ) := signed e (piece (e/2^^29) (if 2 ≤ k ∧ k<e%16+2 then T (a+(k-2)*1024) else 2^^62)
  (if 1 ≤ k ∧ k<e%16+1 then T (a+(k-1)*1024) else 2^^62) (if k<e%16 then T (a+k*1024) else 2^^62))
def term2 (e r j k : ℕ) := term1 T e (e/128%2^^22*512+place (e/16%4) r j) k
def mix (z r j k : ℕ) := ∑ t<XT z%16, term2 T (XT (z+1+t)) r j k
def gath (z l r c : ℕ) := digit l (XT z%16) (mix T z r c l) (mix T z r c (l+1))
def gather (z l r c : ℕ) := gath T z l r c + gath T z l r (c+1)*2^^35
def twoT (e l r c : ℕ) (F : ℕ → ℕ → ℕ) := let a := e/128%2^^22*512+place (e/16%4) r c+l*1024
  let v := if 1 ≤ l ∧ l<e%16+1 then T (a-1024) else 2^^62; let w := if l<e%16 then T a else 2^^62
  F (signed e (piece (e/2^^29) (if 2 ≤ l ∧ l<e%16+2 then T (a-2048) else 2^^62) v w)) (signed e (piece (e/2^^29) v w (if l+1<e%16 then T (a+1024) else 2^^62)))
def digit0 (l a b y z : ℕ) := fit (if l=0 then y+(z+2^^26)/2^^27+67633152 else (y+2^^26)%2^^27+(z+2^^26)/2^^27+2^^19) (if l=0 then a else b)
def few1 (z l r c : ℕ) := twoT T (XT (z+1)) l r c fun y w => digit0 l 17592186175488 2^^17 y w
def few2 (z l r c : ℕ) := twoT T (XT (z+1)) l r c fun y w => twoT T (XT (z+2)) l r c fun a b => digit0 l 35184372350976 2^^18 (y+a) (w+b)
def either (z l r c : ℕ) := if XT z%16=1 then few1 T z l r c+few1 T z l r (c+1)*2^^35 else if XT z%16=2 then few2 T z l r c+few2 T z l r (c+1)*2^^35 else gather T z l r c
def cor (a : ℕ) := wino (T a+2323857407790809088) (T (a+1)+2323857407790809088)-9148486498910208
def word (ext d n r q : ℕ) := if 32 ≤ r then 0 else if q<16*n then chk (if d%4=2 then either (rp T p) ((d/2^^41+q/16)*16) (d/2^^38%8) r (q%16*2) else ext)
  else (if q-16*n=0 then 0 else rd T p (p-1)) + ∑ t<8, cor (rp T p) (p-q+16*(q-16*n)+2*t)
def vstep (ext d : ℕ) := let x := d/4%2^^36
  if d%4=0 then RAW (d/4*512+p%512) else if d%4=1 then level T p t0 (d/4%16) (d/64%256*16+p/32%16) (d/16384%128*32+p%32) (d/2^^21%2^^39) (d/2^^60)
  else word T p ext d (x%128) ((p-x/16384*512)/(17*(x%128))) ((p-x/16384*512)%(17*(x%128)))
end
structure Mach (t : ℕ) (T : ℕ → ℕ) : Prop where
  eq : ∀ p, ∃ ext, T p = vstep T p t ext (UD (UB t+p/512))
  le : ∀ p<SZ t*512, T p ≤ 18446744073709551615
  sp : ∀ u<SZ t, okUnitT T u (UD (UB t+u)) (UD (UB t+u)/4%2^^36) = 1
lemma five_eq (x) : five x = 5 := by rw [five]
lemma G1_eq : G1 = 0 := by rw [G1]
@[simp] lemma chop_eq (v s) : chop v s = v := by rw [chop, add_sub_cancel_right]
lemma Mach.of {t T} (e : ∀ p, ∃ ext, T p = vstep T p t ext (UD (UB t+p/512))) (h : okMemT T t = 1) : Mach t T :=
  ⟨e,by simpa only [getT,G1_eq,zero_ne_one,false_and,if_false] using (ok h).1,(ok h).2⟩
macro "vmlink" : tactic => `(tactic| (
  simp only [-eq_self, ↓five_eq, G1_eq, zero_ne_one, Nat.reduceGT, false_and, ↓reduceIte, add_zero, eq_self 1]
  unfold vstep word either few1 few2 twoT digit0 fit cor gather gath mix term2 term1 signed piece place level mulv dvs pair0 sparse spar squad sum8 ds pair segs seg csub row corr raw quad wlo whi rd rp rdw strip jA jB lo
  dsimp only; with_reducible exact ⟨_,rfl⟩))
lemma eqT (t p) : ∃ ext, task.T t p = vstep (task.T t) p t ext (UD (UB t+p/512)) := by
  rewrite [task.T.eq_def]; vmlink
lemma eqU (d t b p) : ∃ ext, task.U d t b p = vstep (task.U d t b) p (3+t) ext (UD (UB (3+t)+p/512)) := by
  rewrite [task.U.eq_def]; vmlink

end Numerics
end
end

section -- S.VM1

noncomputable section
namespace Numerics
set_option maxHeartbeats 400000
open Finset Gen
variable {T : ℕ → ℕ} {t p x y i j n a b e r : ℕ}
def okW (w : ℕ) := w%2^^35<2^^28 ∧ w<2^^63
lemma chk_ok (h : chk a<2^^64) : chk a = a ∧ okW a := by unfold chk okW at *; /-> h : (if a % 34359738368 < 268435456 ∧ a < 9223372036854775808 then a else 4294967296 * 4294967296) < 18446744073709551616  ⊢ (if a % 34359738368 < 268435456 ∧ a < 9223372036854775808 then a else 4294967296 * 4294967296) = a ∧ a % 34359738368 < 268435456 ∧ a < 9223372036854775808 -/ split_ifs at * <;> omega
lemma csub_ok (h : csub a b<2^^64) : a<2^^64 ∧ (csub a b:ℝ) = a-b := by
  unfold csub at *; split_ifs at * with k
  --> k : b ≤ a ∧ a ≤ 18446744073709551615;  h : a - b < 18446744073709551616
  --> ⊢ a < 18446744073709551616 ∧ ↑(a - b) = ↑a - ↑b
  exacts [⟨om!,Nat.cast_sub k.1⟩,om!]
structure Row (T : ℕ → ℕ) (p a n : ℕ) : Prop where
  lo : 8192 ≤ a
  hi : a+17*n ≤ p
  w : ∀ q<16*n, okW (T (a+q))
  c : ∀ J<n, T (a+16*n+J) = ∑ t<8*J+8, cor T (a+2*t)
lemma unit_of {q} (hr : r<32) (hq : q<17*(x%128)) : ∃ k<units x, (row x r+q)/512 = x/16384+k := by
  have : r*(17*(x%128)) ≤ 31*(17*(x%128)) := by gcongr; /-> ⊢ r ≤ 31 -/ omega
  unfold units row; /-> ⊢ ∃ k < (17 * (x % 128) + 15) / 16, (x / 16384 * 512 + r * (17 * (x % 128)) + q) / 512 = x / 16384 + k -/ exact ⟨(r*(17*(x%128))+q)/512,om!,om!⟩
lemma Mach.word (M : Mach t T) (h : okStrip t x e = 1) (he : e ≤ SZ t) (hr : r<32) (q) (hq : q<17*(x%128)) :
    8192 ≤ row x r ∧ row x r+q<e*512 ∧ T (row x r+q)<2^^64 ∧ ∃ ext, T (row x r+q) = word T (row x r+q) ext (UD (UB t+(row x r+q)/512)) (x%128) r q := by
  obtain ⟨h1,h2,h3⟩ := (ok h).resolve_left om!
  --> h1 : 16 ≤ x / 16384;  h2 : x / 16384 + units x ≤ e
  --> h3 : ∀ k < units x, 2 ≤ UD (UB t + (x / 16384 + k)) % 4 ∧ UD (UB t + (x / 16384 + k)) / 4 % 68719476736 = x
  obtain ⟨k,hk,e1⟩ := unit_of hr hq
  --> k : ℕ;  hk : k < units x;  e1 : (row x r + q) / 512 = x / 16384 + k
  obtain ⟨ext,e2⟩ := M.eq (row x r+q)
  --> ext : ℕ;  e2 : T (row x r + q) = vstep T (row x r + q) t ext (UD (UB t + (row x r + q) / 512))
  obtain ⟨h4,h5⟩ := e1 ▸ h3 k hk
  --> h4 : 2 ≤ UD (UB t + (row x r + q) / 512) % 4
  --> h5 : UD (UB t + (row x r + q) / 512) / 4 % 68719476736 = x
  have := M.le (row x r+q) om!
  --> this : T (row x r + q) ≤ 18446744073709551615
  refine ⟨by unfold row; omega,om!,om!,ext,e2.trans ?_⟩
  --> ⊢ vstep T (row x r + q) t ext (UD (UB t + (row x r + q) / 512)) = …
  have : row x r+q-x/16384*512 = 17*(x%128)*r+q := by rw [row, mul_comm r]; /-> ⊢ x / 16384 * 512 + 17 * (x % 128) * r + q - x / 16384 * 512 = 17 * (x % 128) * r + q -/ omega
  rw [vstep, if_neg om!, if_neg om!, h5, this, dv hq, md hq]
lemma rp_eq (h : 1<e) (k : e<p) : rp T p e = T e := by rw [rp, rdw, min_eq_left om!, if_pos h]; /-> ⊢ T (e - 0) = T e -/ rfl
lemma Mach.row (M : Mach t T) (h : okStrip t x e = 1) (he : e ≤ SZ t) (hr : r<32) (hp : e*512 ≤ p) (hx : x%128 ≠ 0) : Row T p (row x r) (x%128) := by
  have W := M.word h he hr
  --> W : ∀ q < 17 * (x % 128), 8192 ≤ Numerics.row x r ∧ Numerics.row x r + q < e * 512 ∧ T (Numerics.row x r + q) < 18446744073709551616 ∧ ∃ ext, T (Numerics.row x r + q) = Numerics.word T (Numerics.row x r + q) ext (UD (UB t + (Numerics.row x r + q) / 512)) (x % 128) r q
  obtain ⟨h1,h2,-⟩ := W (17*(x%128)-1) om!
  --> h1 : 8192 ≤ Numerics.row x r;  h2 : Numerics.row x r + (17 * (x % 128) - 1) < e * 512
  generalize Numerics.row x r = a at *
  --> a : ℕ
  --> W : ∀ q < 17 * (x % 128), 8192 ≤ a ∧ a + q < e * 512 ∧ T (a + q) < 18446744073709551616 ∧ ∃ ext, T (a + q) = Numerics.word T (a + q) ext (UD (UB t + (a + q) / 512)) (x % 128) r q
  --> h1 : 8192 ≤ a;  h2 : a + (17 * (x % 128) - 1) < e * 512  ⊢ Row T p a (x % 128)
  generalize x%128 = n at *
  --> n : ℕ;  hx : n ≠ 0
  --> W : ∀ q < 17 * n, 8192 ≤ a ∧ a + q < e * 512 ∧ T (a + q) < 18446744073709551616 ∧ ∃ ext, T (a + q) = Numerics.word T (a + q) ext (UD (UB t + (a + q) / 512)) n r q
  --> h2 : a + (17 * n - 1) < e * 512  ⊢ Row T p a n
  refine ⟨h1,om!,fun q hq => ?_,?_⟩
  --> q : ℕ;  hq : q < 16 * n  ⊢ okW (T (a + q))
  · obtain ⟨-,-,h3,ext,e1⟩ := W q om!
    --> h3 : T (a + q) < 18446744073709551616;  ext : ℕ
    --> e1 : T (a + q) = Numerics.word T (a + q) ext (UD (UB t + (a + q) / 512)) n r q
    rw [e1, Numerics.word, if_neg om!, if_pos hq] at h3 ⊢
    --> h3 : chk (if UD (UB t + (a + q) / 512) % 4 = 2 then either (rp T (a + q)) ((UD (UB t + (a + q) / 512) / 2199023255552 + q / 16) * 16) (UD (UB t + (a + q) / 512) / 274877906944 % 8) r (q % 16 * 2) else ext) < 18446744073709551616
    --> ⊢ okW (chk (if UD (UB t + (a + q) / 512) % 4 = 2 then either (rp T (a + q)) ((UD (UB t + (a + q) / 512) / 2199023255552 + q / 16) * 16) (UD (UB t + (a + q) / 512) / 274877906944 % 8) r (q % 16 * 2) else ext))
    rw [(chk_ok h3).1]; /-> ⊢ okW (if UD (UB t + (a + q) / 512) % 4 = 2 then either (rp T (a + q)) ((UD (UB t + (a + q) / 512) / 2199023255552 + q / 16) * 16) (UD (UB t + (a + q) / 512) / 274877906944 % 8) r (q % 16 * 2) else ext) -/ exact (chk_ok h3).2
  --> ⊢ ∀ J < n, T (a + 16 * n + J) = ∑ t ∈ range (8 * J + 8), cor T (a + 2 * t)
  have S (J) (hJ : J<n) : T (a+16*n+J) = (if J=0 then 0 else T (a+16*n+J-1)) + ∑ t<8, cor T (a+2*(8*J+t)) := by
    obtain ⟨-,-,-,ext,e1⟩ := W (16*n+J) om!
    --> ext : ℕ
    --> e1 : T (a + (16 * n + J)) = Numerics.word T (a + (16 * n + J)) ext (UD (UB t + (a + (16 * n + J)) / 512)) n r (16 * n + J)
    rw [add_assoc, e1, Numerics.word, if_neg om!, if_neg om!, Nat.add_sub_cancel_left, Nat.add_sub_cancel]
    --> ⊢ (if J = 0 then 0 else rd T (a + (16 * n + J)) (a + (16 * n + J) - 1)) + ∑ t ∈ range 8, cor (rp T (a + (16 * n + J))) (a + 16 * J + 2 * t) = (if J = 0 then 0 else T (a + (16 * n + J) - 1)) + …
    unfold cor rd; so [if_pos, rp_eq]; /-> ⊢ … + ∑ i ∈ range 8, (wino (T (a + 16 * J + 2 * i) + 2323857407790809088) (T (a + 16 * J + 2 * i + 1) + 2323857407790809088) - 9148486498910208) = (if J = 0 then 0 else T (a + (16 * n + J) - 1)) + ∑ t ∈ range 8, (wino (T (a + 2 * (8 * J + t)) + 2323857407790809088) (T (a + 2 * (8 * J + t) + 1) + 2323857407790809088) - 9148486498910208) -/ ring_nf
  intro J hJ
  --> J : ℕ;  hJ : J < n
  induction J with
  --> hJ : 0 < n  ⊢ T (a + 16 * n + 0) = ∑ t ∈ range (8 * 0 + 8), cor T (a + 2 * t)
  | zero => simpa using S 0 hJ
  --> ih : J < n → T (a + 16 * n + J) = ∑ t ∈ range (8 * J + 8), cor T (a + 2 * t);  hJ : J + 1 < n
  --> ⊢ T (a + 16 * n + (J + 1)) = ∑ t ∈ range (8 * (J + 1) + 8), cor T (a + 2 * t)
  | succ J ih => rw [S _ hJ, if_neg om!, sum_range_add _ (8*_) 8, ← add_assoc, Nat.add_sub_cancel, ih om!, mul_add_one]
lemma wm_eq (h1 : okW a) (h2 : okW b) (h3 : okW x) (h4 : okW y) : wm (a+b) (x+y) = wino (a+b) (x+y) := by
  unfold okW wm wino at *
  --> h1 : a % 34359738368 < 268435456 ∧ a < 9223372036854775808
  --> h2 : b % 34359738368 < 268435456 ∧ b < 9223372036854775808
  --> h3 : x % 34359738368 < 268435456 ∧ x < 9223372036854775808
  --> h4 : y % 34359738368 < 268435456 ∧ y < 9223372036854775808
  --> ⊢ (a + b) % 4294967296 * ((x + y) % 4294967296) + min ((a + b) / 34359738368 * ((x + y) / 34359738368)) 288230376151711744 = (a + b) % 536870912 * ((x + y) % 536870912) + (a + b) / 34359738368 * ((x + y) / 34359738368)
  rewrite [show (a+b)%2^^32 = (a+b)%2^^29 from om!, show (x+y)%2^^32 = (x+y)%2^^29 from om!]
  --> ⊢ … + min ((a + b) / 34359738368 * ((x + y) / 34359738368)) 288230376151711744 = (a + b) % 536870912 * ((x + y) % 536870912) + …
  have B : (a+b)/2^^35*((x+y)/2^^35) ≤ 2^^29*2^^29 := Nat.mul_le_mul om! om!
  omega
lemma quad_eq : quad T a b = ∑ c<4, wk T a b (2*c) (2*c+1) := by
  have H (c d) : whi T a b c d ≤ 2^^58 := by unfold whi; /-> ⊢ min ((rdw T a c + rdw T b d) / 34359738368 * ((rdw T a d + rdw T b c) / 34359738368)) 288230376151711744 ≤ 288230376151711744 -/ apply min_le_right
  have := H 0 1; have := H 2 3; have := H 4 5; have := H 6 7
  --> this✝² : whi T a b 0 1 ≤ 288230376151711744;  this✝¹ : whi T a b 2 3 ≤ 288230376151711744
  --> this✝ : whi T a b 4 5 ≤ 288230376151711744;  this : whi T a b 6 7 ≤ 288230376151711744
  have E (c d) : wk T a b c d = wlo T a b c d+whi T a b c d := by rw [wk, wm, wlo, whi]
  rw [s4, quad]; simp only [E, -eq_self, Nat.reduceMul, Nat.reduceAdd]; /-> ⊢ wlo T a b 0 1 + wlo T a b 2 3 + wlo T a b 4 5 + wlo T a b 6 7 + min (min (min (whi T a b 0 1 + whi T a b 2 3) 576460752303423488 + whi T a b 4 5) 864691128455135232 + whi T a b 6 7) 1152921504606846976 = wlo T a b 0 1 + whi T a b 0 1 + (wlo T a b 2 3 + whi T a b 2 3) + (wlo T a b 4 5 + whi T a b 4 5) + (wlo T a b 6 7 + whi T a b 6 7) -/ omega
def win (T : ℕ → ℕ) (a b : ℕ) := wino (T (a+1)+T b) (T a+T (b+1))
lemma raw_eq {u v} (A : Row T p a x) (B : Row T p b y) (hu : u+n ≤ x) (hv : v+n ≤ y) (hx : x<128) :
    raw T (min (a+16*(u+n)-1) (p-1)) (min (b+16*(v+n)-1) (p-1)) (2*n) = ∑ t<8*n, win T (a+2*(8*u+t)) (b+2*(8*v+t)) := by
  obtain ⟨_,_,A,-⟩ := A; obtain ⟨_,_,B,-⟩ := B
  --> lo✝¹ : 8192 ≤ a;  hi✝¹ : a + 17 * x ≤ p;  A : ∀ q < 16 * x, okW (T (a + q));  lo✝ : 8192 ≤ b
  --> hi✝ : b + 17 * y ≤ p;  B : ∀ q < 16 * y, okW (T (b + q))
  rewrite [min_eq_left om!, min_eq_left om!, ← sum_range_reflect, sDiv 4 om!, raw]
  refine sC' om! fun k hk => ?_
  --> k : ℕ;  hk : k < 8 * n / 4
  --> ⊢ (if 4096 < a + 16 * (u + n) - 1 ∧ 4096 < b + 16 * (v + n) - 1 ∧ k < 256 then quad T (a + 16 * (u + n) - 1 - min (min k 255 * 8) 2048) (b + 16 * (v + n) - 1 - min (min k 255 * 8) 2048) else 4294967296 * 4294967296 + pad 0 0 0 0 0 0 0 0 0 0 0 0 0 0 0 0 0 0 0 0 0 0) = ∑ j ∈ range 4, win T (a + 2 * (8 * u + (8 * n - 1 - (4 * k + j)))) (b + 2 * (8 * v + (8 * n - 1 - (4 * k + j))))
  rewrite [if_pos om!, quad_eq, show min (min k 255*8) 2048 = 8*k from om!]
  --> ⊢ ∑ c ∈ range 4, wk T (a + 16 * (u + n) - 1 - 8 * k) (b + 16 * (v + n) - 1 - 8 * k) (2 * c) (2 * c + 1) = …
  refine sC fun c hc => ?_
  --> c : ℕ;  hc : c < 4
  --> ⊢ … = win T (a + 2 * (8 * u + (8 * n - 1 - (4 * k + c)))) (b + 2 * (8 * v + (8 * n - 1 - (4 * k + c))))
  generalize hs : 8*n-1-(4*k+c) = s
  --> s : ℕ;  hs : 8 * n - 1 - (4 * k + c) = s  ⊢ … = win T (a + 2 * (8 * u + s)) (b + 2 * (8 * v + s))
  rewrite [win, add_assoc, add_assoc, ← wm_eq (A _ om!) (B _ om!) (A _ om!) (B _ om!), wk]
  --> ⊢ wm (rdw T (a + 16 * (u + n) - 1 - 8 * k) (2 * c) + rdw T (b + 16 * (v + n) - 1 - 8 * k) (2 * c + 1)) (rdw T (a + 16 * (u + n) - 1 - 8 * k) (2 * c + 1) + rdw T (b + 16 * (v + n) - 1 - 8 * k) (2 * c)) = wm (T (a + (2 * (8 * u + s) + 1)) + T (b + 2 * (8 * v + s))) (T (a + 2 * (8 * u + s)) + T (b + (2 * (8 * v + s) + 1)))
  apply congrArg₂ <;> apply congrArg₂ <;> rewrite [rdw, if_pos om!] <;> exact congrArg T om!
lemma corr_eq {u} (A : Row T p a x) (hu : u+n ≤ x) (hn : 0<n) : corr T p (a+16*x) u n = ∑ t<8*n, cor T (a+2*(8*u+t)) := by
  obtain ⟨_,_,-,A⟩ := A
  --> lo✝ : 8192 ≤ a;  hi✝ : a + 17 * x ≤ p
  --> A : ∀ J < x, T (a + 16 * x + J) = ∑ t ∈ range (8 * J + 8), cor T (a + 2 * t)
  have S (u e) (h : 0<u ∧ u ≤ x ∧ e+1 = a+16*x+u) : rp T p e = ∑ t<8*u, cor T (a+2*t) := by
    rw [rp_eq om! om!, show 8*u = 8*(u-1)+8 from om!, ← A _ om!]; /-> ⊢ T e = T (a + 16 * x + (u - 1)) -/ exact congrArg T om!
  rw [corr, S (u+n) _ om!, mul_add, sum_range_add]
  --> ⊢ (∑ x ∈ range (8 * u), cor T (a + 2 * x) + ∑ x ∈ range (8 * n), cor T (a + 2 * (8 * u + x)) - if u = 0 then 0 else rp T p (a + 16 * x + u - 1)) = …
  split_ifs with h
  --> h : u = 0  ⊢ … - 0 = ∑ x ∈ range (8 * n), cor T (a + 2 * (8 * u + x))
  · simp [h]
  --> h : ¬u = 0  ⊢ … - rp T p (a + 16 * x + u - 1) = ∑ x ∈ range (8 * n), cor T (a + 2 * (8 * u + x))
  · rw [S u _ om!, Nat.add_sub_cancel_left]
def dg (T : ℕ → ℕ) (x r c : ℕ) : ℝ := digT T x r c - 67633152
lemma dg0 {c} (h : c/32<lo x ∨ hi x ≤ c/32) : dg T x r c = 0 := by rw [dg, digT, if_neg om!]; /-> ⊢ ↑67633152 - 67633152 = 0 -/ simp
lemma hi_eq (x) : hi x = lo x+x%128 := rfl
lemma wino_eq (h1 : okW a) (h2 : okW b) (h3 : okW x) (h4 : okW y) : wino (a+b) (x+y) = ∑ c<2, (field a c+field b c)*(field x c+field y c) := by
  unfold okW wino field at *
  --> h1 : a % 34359738368 < 268435456 ∧ a < 9223372036854775808
  --> h2 : b % 34359738368 < 268435456 ∧ b < 9223372036854775808
  --> h3 : x % 34359738368 < 268435456 ∧ x < 9223372036854775808
  --> h4 : y % 34359738368 < 268435456 ∧ y < 9223372036854775808
  --> ⊢ (a + b) % 536870912 * ((x + y) % 536870912) + (a + b) / 34359738368 * ((x + y) / 34359738368) = ∑ c ∈ range 2, ((if c % 2 = 0 then a % 34359738368 else a / 34359738368) + if c % 2 = 0 then b % 34359738368 else b / 34359738368) * ((if c % 2 = 0 then x % 34359738368 else x / 34359738368) + if c % 2 = 0 then y % 34359738368 else y / 34359738368)
  rewrite [s2]; so [-eq_self, if_pos, if_neg]
  --> ⊢ … = (a % 34359738368 + b % 34359738368) * (x % 34359738368 + y % 34359738368) + (a / 34359738368 + b / 34359738368) * (x / 34359738368 + y / 34359738368)
  apply congrArg₂ <;> apply congrArg₂ <;> omega
lemma dg_eq {J c} (h : lo x ≤ J) (k : J+n ≤ hi x) (ht : t<8*n) (he : e<2) (hc : c<2) :
    dg T x r (32*J+(4*t+(2*e+c))) = field (T (row x r+2*(8*(J-lo x)+t)+e)) c - 67633152 := by
  rw [dg, digT, if_pos om!, show (32*J+(4*t+(2*e+c)))/2-16*lo x = 2*(8*(J-lo x)+t)+e from om!, field, field, show (32*J+(4*t+(2*e+c)))%2 = c%2 from om!, add_assoc]
lemma seg_eq {J} (A : Row T p (row x i) (x%128)) (B : Row T p (row y j) (y%128)) (h : lo x ≤ J ∧ J+n ≤ hi x ∧ lo y ≤ J ∧ J+n ≤ hi y ∧ 0<n)
    (H : seg T p x y i j J n<2^^64) : (seg T p x y i j J n:ℝ) = 2^^59 + ∑ c<32*n, dg T x i (32*J+c)*dg T y j (32*J+c) := by
  obtain ⟨a1,a2,b1,b2,hn⟩ := h
  --> a1 : lo x ≤ J;  a2 : J + n ≤ hi x;  b1 : lo y ≤ J;  b2 : J + n ≤ hi y;  hn : 0 < n
  have := hi_eq x; have := hi_eq y
  --> this✝ : hi x = lo x + x % 128;  this : hi y = lo y + y % 128
  have S : ∑ c<32*n, dg T x i (32*J+c)*dg T y j (32*J+c) = ∑ t<8*n, ((win T (row x i+2*(8*(J-lo x)+t)) (row y j+2*(8*(J-lo y)+t)):ℝ)
      - cor T (row x i+2*(8*(J-lo x)+t)) - cor T (row y j+2*(8*(J-lo y)+t)) + 4*67633152^2) := by
    rw [sDiv 4 om!]; refine sC' om! fun t ht => (sMul 2 2 _).trans ?_
    --> t : ℕ;  ht : t < 8 * n
    --> ⊢ ∑ i_1 ∈ range 2, ∑ j_1 ∈ range 2, dg T x i (32 * J + (4 * t + (2 * i_1 + j_1))) * dg T y j (32 * J + (4 * t + (2 * i_1 + j_1))) = … + 4 * 67633152 ^ 2
    so [dg_eq a1 a2 ht, dg_eq b1 b2 ht]
    --> ⊢ ∑ i_1 ∈ range 2, ∑ i_2 ∈ range 2, (↑(field (T (row x i + 2 * (8 * (J - lo x) + t) + i_1)) i_2) - 67633152) * (↑(field (T (row y j + 2 * (8 * (J - lo y) + t) + i_1)) i_2) - 67633152) = …
    have Z : okW 2323857407790809088 := by unfold okW; /-> ⊢ 2323857407790809088 % 34359738368 < 268435456 ∧ 2323857407790809088 < 9223372036854775808 -/ omega
    have z0 : field 2323857407790809088 0 = 67633152 := rfl
    have z1 : field 2323857407790809088 1 = 67633152 := rfl
    unfold win cor
    --> ⊢ … = ↑(wino (T (row x i + 2 * (8 * (J - lo x) + t) + 1) + T …) (T … + T (row y j + 2 * (8 * (J - lo y) + t) + 1))) - ↑(wino (T (row x i + 2 * (8 * (J - lo x) + t)) + 2323857407790809088) (T (row x i + 2 * (8 * (J - lo x) + t) + 1) + 2323857407790809088) - 9148486498910208) - ↑(wino (T … + 2323857407790809088) (T (row y j + 2 * (8 * (J - lo y) + t) + 1) + 2323857407790809088) - 9148486498910208) + 4 * 67633152 ^ 2
    rw [add_assoc (row x i), add_assoc (row y j), wino_eq (A.w _ om!) (B.w _ om!) (A.w _ om!) (B.w _ om!), wino_eq (A.w _ om!) Z (A.w _ om!) Z, wino_eq (B.w _ om!) Z (B.w _ om!) Z]
    have K (a b c d : ℕ) : (a+67633152)*(b+67633152)+(c+67633152)*(d+67633152)-9148486498910208 = a*b+c*d+67633152*(a+b+c+d) := Nat.sub_eq_of_eq_add (by ring)
    simp only [s2,z0,z1,K,add_zero,Nat.add_assoc]; push_cast; ring
  unfold seg at H ⊢
  --> H : csub (csub (raw T (min (row x i + 16 * (J - lo x + n) - 1) (p - 1)) (min (row y j + 16 * (J - lo y + n) - 1) (p - 1)) (2 * n) + 2305843009213693952) (corr T p (row x i + 16 * (x % 128)) (J - lo x) n) + csub (146375783982563328 * n + 9223372036854775808) (corr T p (row y j + 16 * (y % 128)) (J - lo y) n)) 10952754293765046272 < 18446744073709551616
  --> ⊢ ↑(csub (csub (raw T (min (row x i + 16 * (J - lo x + n) - 1) (p - 1)) (min (row y j + 16 * (J - lo y + n) - 1) (p - 1)) (2 * n) + 2305843009213693952) (corr T p (row x i + 16 * (x % 128)) (J - lo x) n) + csub (146375783982563328 * n + 9223372036854775808) (corr T p (row y j + 16 * (y % 128)) (J - lo y) n)) 10952754293765046272) = …
  obtain ⟨H,e⟩ := csub_ok H
  --> H : … + … < 18446744073709551616
  rewrite [S, e, Nat.cast_add, (csub_ok om!).2, (csub_ok om!).2, raw_eq A B om! om! om!, corr_eq A om! hn, corr_eq B om! hn]
  simp only [sum_add_distrib, sum_sub_distrib, sum_const, card_range, nsmul_eq_mul]; push_cast; ring
def sdot (T : ℕ → ℕ) (K x y i j : ℕ) := ∑ c<32*K, dg T x i c*dg T y j c
lemma sdot_eq {K} (h : hi x ≤ K) : sdot T K x y i j = ∑ c<32*meet x y, dg T x i (32*max (lo x) (lo y)+c)*dg T y j (32*max (lo x) (lo y)+c) := by
  have Z (c) (h : c<32*max (lo x) (lo y) ∨ 32*max (lo x) (lo y)+32*meet x y ≤ c) : dg T x i c*dg T y j c = 0 :=
    mul_eq_zero.2 (Or.imp dg0 dg0 (by unfold meet at h; /-> c : ℕ;  h : c < 32 * max (lo x) (lo y) ∨ 32 * max (lo x) (lo y) + 32 * (min (hi x) (hi y) - max (lo x) (lo y)) ≤ c  ⊢ (c / 32 < lo x ∨ hi x ≤ c / 32) ∨ c / 32 < lo y ∨ hi y ≤ c / 32 -/ omega))
  by_cases z : meet x y = 0
  --> z : meet x y = 0
  · rw [z]; /-> ⊢ sdot T K x y i j = ∑ c ∈ range (32 * 0), … -/ exact sZ fun c _ => Z c om!
  --> z : ¬meet x y = 0
  exact sMid _ _ (by unfold meet at *; omega) fun c _ => Z c
lemma pair_eq {K} (A : x%128 ≠ 0 → Row T p (row x i) (x%128)) (B : y%128 ≠ 0 → Row T p (row y j) (y%128)) (h : hi x ≤ K)
    (H : pair T p x y i j<2^^64) : (pair T p x y i j:ℝ) = 2^^59 + sdot T K x y i j := by
  have := hi_eq x; have := hi_eq y; have := meet.eq_1 x y
  --> this✝¹ : hi x = lo x + x % 128;  this✝ : hi y = lo y + y % 128
  --> this : meet x y = min (hi x) (hi y) - max (lo x) (lo y)
  rw [sdot_eq h]; unfold pair segs at H ⊢
  --> H : (if meet x y = 0 then 576460752303423488 else if meet x y ≤ 48 then seg T p x y i j (max (lo x) (lo y)) (meet x y) else csub (seg T p x y i j (max (lo x) (lo y)) 48 + seg T p x y i j (max (lo x) (lo y) + 48) (meet x y - 48)) 576460752303423488) < 18446744073709551616
  --> ⊢ ↑(if meet x y = 0 then 576460752303423488 else if meet x y ≤ 48 then seg T p x y i j (max (lo x) (lo y)) (meet x y) else csub (seg T p x y i j (max (lo x) (lo y)) 48 + seg T p x y i j (max (lo x) (lo y) + 48) (meet x y - 48)) 576460752303423488) = 576460752303423488 + ∑ c ∈ range (32 * meet x y), dg T x i (32 * max (lo x) (lo y) + c) * dg T y j (32 * max (lo x) (lo y) + c)
  split_ifs at H ⊢ with a b
  --> a : meet x y = 0;  H : 576460752303423488 < 18446744073709551616  ⊢ ↑576460752303423488 = …
  · simp [a]
  --> a : ¬meet x y = 0;  b : meet x y ≤ 48
  --> H : seg T p x y i j (max (lo x) (lo y)) (meet x y) < 18446744073709551616
  --> ⊢ ↑(seg T p x y i j (max (lo x) (lo y)) (meet x y)) = …
  · exact seg_eq (A om!) (B om!) om! H
  --> a : ¬meet x y = 0;  b : ¬meet x y ≤ 48;  H : … < 18446744073709551616
  --> ⊢ ↑(csub … 576460752303423488) = …
  obtain ⟨H,e⟩ := csub_ok H
  --> H : … + … < 18446744073709551616
  --> e : ↑(csub (seg T p x y i j (max (lo x) (lo y)) 48 + seg T p x y i j (max (lo x) (lo y) + 48) (meet x y - 48)) 576460752303423488) = ↑(seg T p x y i j (max (lo x) (lo y)) 48 + seg T p x y i j (max (lo x) (lo y) + 48) (meet x y - 48)) - ↑576460752303423488
  rw [e, Nat.cast_add, seg_eq (A om!) (B om!) om! om!, seg_eq (A om!) (B om!) om! om!, show 32*meet x y = 32*48+32*(meet x y-48) from om!, sum_range_add _ (32*48)]
  simp only [Nat.mul_add, Nat.add_assoc, Nat.cast_ofNat]; ring
lemma dvs_eq : dvs t n = t/n := by unfold dvs; /-> ⊢ (if n = 1 then t else if n = 2 then t / 2 else t / n) = t / n -/ split_ifs <;> simp [*]
def itm (T : ℕ → ℕ) (y j w c : ℕ) := ((w/2^^36:ℕ)-67633152)*dg T y j (2*(w%65536)+c)
lemma items {c n} (h : ∀ k ≤ n, okItemT T x i b k c = 1) : ∑ k<n, itm T y j (ent b k c) c = ∑ q<ent b n c/65536%65536, dg T x i (2*q+c)*dg T y j (2*q+c) := by
  obtain ⟨h1,h2,-⟩ := ok (h n le_rfl)
  --> h1 : upto b n c ≤ ent b n c / 65536 % 65536
  --> h2 : ∀ q < ent b n c / 65536 % 65536 - upto b n c, digT T x i (2 * (upto b n c + q) + c) = 67633152
  rewrite [sCut _ h1 fun q _ k => by rw [dg, ← Nat.add_sub_cancel' k, h2 _ om!]; simp, upto]
  --> ⊢ … = ∑ i_1 ∈ range (if n = 0 then 0 else ent b (n - 1) c / 65536 % 65536 + 1), dg T x i (2 * i_1 + c) * dg T y j (2 * i_1 + c)
  match n with
  --> h : ∀ k ≤ 0, okItemT T x i b k c = 1;  h1 : upto b 0 c ≤ ent b 0 c / 65536 % 65536
  --> h2 : ∀ q < ent b 0 c / 65536 % 65536 - upto b 0 c, digT T x i (2 * (upto b 0 c + q) + c) = 67633152
  --> ⊢ ∑ k ∈ range 0, itm T y j (ent b k c) c = ∑ i_1 ∈ range (if 0 = 0 then 0 else ent b (0 - 1) c / 65536 % 65536 + 1), …
  | 0 => rfl
  | n+1 =>
    --> h : ∀ k ≤ n + 1, okItemT T x i b k c = 1;  h1 : upto b (n + 1) c ≤ ent b (n + 1) c / 65536 % 65536
    --> h2 : ∀ q < ent b (n + 1) c / 65536 % 65536 - upto b (n + 1) c, digT T x i (2 * (upto b (n + 1) c + q) + c) = 67633152
    --> ⊢ ∑ k ∈ range (n + 1), itm T y j (ent b k c) c = ∑ i_1 ∈ range (if n + 1 = 0 then 0 else ent b (n + 1 - 1) c / 65536 % 65536 + 1), …
    obtain ⟨-,-,e,k⟩ := ok (h n om!)
    --> e : digT T x i (2 * (ent b n c / 65536 % 65536) + c) = ent b n c / 68719476736
    --> k : ent b n c / 68719476736 = 67633152 ∨ ent b n c % 65536 = ent b n c / 65536 % 65536
    rewrite [if_neg om!, Nat.add_sub_cancel, sum_range_succ, sum_range_succ, items (n:=n) fun k _ => h k om!, itm, dg.eq_1 T x, e]
    --> ⊢ ∑ q ∈ range (ent b n c / 65536 % 65536), dg T x i (2 * q + c) * dg T y j (2 * q + c) + (↑(ent b n c / 68719476736) - 67633152) * dg T y j (2 * (ent b n c % 65536) + c) = ∑ x_1 ∈ range (ent b n c / 65536 % 65536), dg T x i (2 * x_1 + c) * dg T y j (2 * x_1 + c) + (↑(ent b n c / 68719476736) - 67633152) * dg T y j (2 * (ent b n c / 65536 % 65536) + c)
    obtain k|k := k <;> simp [k]
lemma squad_ok {Z g} (B : Row T p (row y j) (y%128)) (h : lo y = 0 ∧ e+1 = row y j+16*(y%128) ∧ (Z = 2^^64 ∨ Z = 67633152)) (hg : 1<g)
    (k : SP g+67633152*∑ c<8, SP (g-(c+1))/2^^36 = 90637141524086784) (H : squad T e (row y j) Z g<2^^64) :
    (squad T e (row y j) Z g:ℝ) = 3*2^^54+∑ q<4, ∑ c<2, itm T y j (SP (g-(2*q+c+1))) c := by
  have D (c G) (k : c<2 ∧ ∀ w, okW w → G w = field w c) (x) (H : ds T e (row y j) Z x G<2^^64) : ds T e (row y j) Z x G = digT T y j (2*(x%65536)+c) := by
    have := B.lo; have := hi_eq y; unfold ds at H ⊢
    --> H : (have a := row y j + x % 65536; if a ≤ e then G (if 1 < e then T (min a e - 0) else 5) else Z) < 18446744073709551616
    --> this✝ : 8192 ≤ row y j;  this : hi y = lo y + y % 128
    --> ⊢ (have a := row y j + x % 65536; if a ≤ e then G (if 1 < e then T (min a e - 0) else 5) else Z) = digT T y j (2 * (x % 65536) + c)
    by_cases z : row y j+x%65536 ≤ e <;> so [-eq_self,digT] at H ⊢; swap; /-> z : ¬row y j + x % 65536 ≤ e;  H : Z < 18446744073709551616  ⊢ Z = 67633152 -/ omega
    --> z : row y j + x % 65536 ≤ e;  H : G (T (min (row y j + x % 65536) e - 0)) < 18446744073709551616
    --> ⊢ G (T (min (row y j + x % 65536) e - 0)) = field (T (row y j + ((2 * (x % 65536) + c) / 2 - 16 * lo y))) (2 * (x % 65536) + c)
    rewrite [min_eq_left z, Nat.sub_zero, k.2 _ (B.w _ om!), dv k.1, h.1]; /-> ⊢ field (T (row y j + x % 65536)) c = field (T (row y j + (x % 65536 - 16 * 0))) (2 * (x % 65536) + c) -/ simp [field]
  have D0 := D 0 (·%2^^32) ⟨om!,fun w ⟨_,_⟩ => by rewrite [field, if_pos rfl]; /-> w : ℕ;  x✝ : okW w;  left✝ : w % 34359738368 < 268435456;  right✝ : w < 9223372036854775808  ⊢ w % 4294967296 = w % 34359738368 -/ omega⟩
  --> D0 : ∀ (x : ℕ), (ds T e (row y j) Z x fun x => x % 4294967296) < 18446744073709551616 → (ds T e (row y j) Z x fun x => x % 4294967296) = digT T y j (2 * (x % 65536) + 0)
  have D1 := D 1 (·/2^^35) (by simp [field])
  --> D1 : ∀ (x : ℕ), (ds T e (row y j) Z x fun x => x / 34359738368) < 18446744073709551616 → (ds T e (row y j) Z x fun x => x / 34359738368) = digT T y j (2 * (x % 65536) + 1)
  unfold squad at H ⊢; dsimp only at H ⊢; split_ifs at H ⊢ with z; swap; /-> z : ¬(((67633152 * sum8 T e (row y j) Z g fun x d => d) ≤ rdw SP g 0 + sum8 T e (row y j) Z g fun x1 x2 => x1 / 68719476736 * x2) ∧ (sum8 T e (row y j) Z g fun x d => d) ≤ 18446744073709551615);  H : 4294967296 * 4294967296 < 18446744073709551616  ⊢ ↑(4294967296 * 4294967296) = … -/ omega
  --> z : ((67633152 * sum8 T e (row y j) Z g fun x d => d) ≤ rdw SP g 0 + sum8 T e (row y j) Z g fun x1 x2 => x1 / 68719476736 * x2) ∧ (sum8 T e (row y j) Z g fun x d => d) ≤ 18446744073709551615
  --> H : ((rdw SP g 0 + sum8 T e (row y j) Z g fun x1 x2 => x1 / 68719476736 * x2) - 67633152 * sum8 T e (row y j) Z g fun x d => d) < 18446744073709551616
  --> ⊢ ↑((rdw SP g 0 + sum8 T e (row y j) Z g fun x1 x2 => x1 / 68719476736 * x2) - 67633152 * sum8 T e (row y j) Z g fun x d => d) = …
  rewrite [Nat.cast_sub z.1]; replace z := z.2; clear H D h
  --> z : (sum8 T e (row y j) Z g fun x d => d) ≤ 18446744073709551615
  --> ⊢ ↑… - ↑(67633152 * sum8 T e (row y j) Z g fun x d => d) = …
  simp only [sum8,rdw,if_pos hg] at z ⊢; so [D0,D1]
  replace k := congrArg (Nat.cast (R:=ℝ)) k
  --> k : ↑(SP g + 67633152 * ∑ c ∈ range 8, SP (g - (c + 1)) / 68719476736) = ↑90637141524086784  ⊢ (long)
  simp only [sum_range_succ,sum_range_zero,itm,dg,Nat.sub_zero] at k ⊢; push_cast at k ⊢; /-> k : ↑(SP g) + 67633152 * (0 + ↑(SP (g - 1) / 68719476736) + ↑(SP (g - 2) / 68719476736) + ↑(SP (g - 3) / 68719476736) + ↑(SP (g - 4) / 68719476736) + ↑(SP (g - 5) / 68719476736) + ↑(SP (g - 6) / 68719476736) + ↑(SP (g - 7) / 68719476736) + ↑(SP (g - 8) / 68719476736)) = 90637141524086784  ⊢ (long) -/ lcomb k
lemma spar_ok {Z z m} (B : Row T p (row y j) (y%128)) (L : okListT T x i z b m = 1) (a) (h : lo y = 0 ∧ e+1 = row y j+16*(y%128) ∧ (Z = 2^^64 ∨ Z = 67633152) ∧ a+n ≤ m ∧ r = b-9*a)
    (H : spar T e (row y j) Z r n<2^^64) : (spar T e (row y j) Z r n:ℝ) = ∑ k<n, (3*2^^54+∑ q<4, ∑ c<2, itm T y j (ent b (4*(a+k)+q) c) c) := by
  unfold spar at H ⊢; rewrite [Nat.cast_sum]; refine sC fun k hk => ?_
  --> H : (∑ k ∈ range n, if 4096 < e ∧ 4096 < row y j ∧ row y j < 2147483648 ∧ 4096 < r ∧ k < 256 then squad T e (row y j) Z (r - min (min k 255 * 9) 2304) else 4294967296 * 4294967296 + pad 0 0 0 0 0 0 0 0 0 0 0 0 0 0 0 0 0 0 0 0 0 0) < 18446744073709551616
  --> k : ℕ;  hk : k < n
  --> ⊢ ↑(if 4096 < e ∧ 4096 < row y j ∧ row y j < 2147483648 ∧ 4096 < r ∧ k < 256 then squad T e (row y j) Z (r - min (min k 255 * 9) 2304) else 4294967296 * 4294967296 + pad 0 0 0 0 0 0 0 0 0 0 0 0 0 0 0 0 0 0 0 0 0 0) = 3 * 18014398509481984 + …
  grw [← single_le_sum_of_canonicallyOrdered (mem_range.2 hk)] at H
  --> H : (if … then … else …) < 18446744073709551616
  split_ifs at H ⊢; swap; /-> h✝ : ¬(4096 < e ∧ 4096 < row y j ∧ row y j < 2147483648 ∧ 4096 < r ∧ k < 256);  H : 4294967296 * 4294967296 + pad 0 0 0 0 0 0 0 0 0 0 0 0 0 0 0 0 0 0 0 0 0 0 < 18446744073709551616  ⊢ ↑(4294967296 * 4294967296 + …) = … -/ omega
  --> h✝ : 4096 < e ∧ 4096 < row y j ∧ row y j < 2147483648 ∧ 4096 < r ∧ k < 256
  --> H : squad T e (row y j) Z (r - min (min k 255 * 9) 2304) < 18446744073709551616
  --> ⊢ ↑(squad T e (row y j) Z (r - min (min k 255 * 9) 2304)) = …
  rewrite [show r-min (min k 255*9) 2304 = b-9*(a+k) from om!] at H ⊢
  --> H : squad T e (row y j) Z (b - 9 * (a + k)) < 18446744073709551616
  --> ⊢ ↑(squad T e (row y j) Z (b - 9 * (a + k))) = …
  unfold ent; so [dv,md]; /-> ⊢ … = 3 * 18014398509481984 + ∑ i ∈ range 4, ∑ i_1 ∈ range 2, itm T y j (SP (b - 9 * (a + k) - (2 * i + i_1 + 1))) i_1 -/ exact squad_ok B om! om! ((ok L).2.1 _ om!) H
lemma sparse_ok {K z s} (B : Row T p (row y j) (y%128)) (L : okRowT T x i z = 1) (E : SN (z+n) = s) (h : lo y = 0 ∧ e+1 = row y j+16*(y%128) ∧ 0< s ∧ n+1 = min (x%128) (y%128-lo x) ∧ hi x ≤ K)
    (H : sparse T e (row y j) (s/65536) (s%256) (s/256%256)<2^^64) : (sparse T e (row y j) (s/65536) (s%256) (s/256%256):ℝ) = 2^^59+sdot T K x y i j := by
  simp only [okRowT] at L; generalize most z _/65536 = b, groups _ = m at L
  --> b m : ℕ;  L : okListT T x i z b m = 1
  obtain ⟨h1,h2,h3,h4⟩ := (E ▸ (ok L).2.2 n om!).resolve_left om!
  --> h1 : 0 < b;  h2 : s / 65536 = b;  h3 : groups s ≤ m
  --> h4 : ∀ c < 2, 16 * (lo x + n + 1) ≤ ent b (4 * groups s) c / 65536 % 65536
  have := hi_eq x; have := hi_eq y
  --> this✝ : hi x = lo x + x % 128;  this : hi y = lo y + y % 128
  have S : sdot T K x y i j = ∑ k<4*groups s, ∑ c<2, itm T y j (ent b k c) c := by
    rewrite [sum_comm, sdot, sDiv 2 om!]; refine front1 fun c hc => ?_
    --> c : ℕ;  hc : c < 2
    --> ⊢ ∑ i0 ∈ range (32 * K / 2), dg T x i (2 * i0 + c) * dg T y j (2 * i0 + c) = ∑ x ∈ range (4 * groups s), itm T y j (ent b x c) c
    have Z (N h) := @sCut ℝ _ N (fun q => dg T x i (2*q+c)*dg T y j (2*q+c)) (16*(lo x+n+1)) h fun q _ _ => mul_eq_zero.2 (Or.imp dg0 dg0 om!)
    --> Z : ∀ (N : ℕ), 16 * (lo x + n + 1) ≤ N → ∑ i_1 ∈ range N, dg T x i (2 * i_1 + c) * dg T y j (2 * i_1 + c) = ∑ i_1 ∈ range (16 * (lo x + n + 1)), dg T x i (2 * i_1 + c) * dg T y j (2 * i_1 + c)
    rw [items fun k _ => (ok L).1.resolve_left om! k om! c hc, Z _ (h4 c hc), Z _ om!]
  unfold groups at S h3; unfold sparse at H ⊢; obtain ⟨H,e⟩ := csub_ok H
  --> h : lo y = 0 ∧ e✝ + 1 = row y j + 16 * (y % 128) ∧ 0 < s ∧ n + 1 = min (x % 128) (y % 128 - lo x) ∧ hi x ≤ K
  --> H✝ : csub ((spar T e✝ (row y j) (4294967296 * 4294967296) (s / 65536) (s % 256) + if s / 256 % 256 = 0 then 0 else spar T e✝ (row y j) 67633152 (s / 65536 - 9 * (s % 256)) (s / 256 % 256)) + 576460752303423488) ((s % 256 + s / 256 % 256) * 54043195528445952) < 18446744073709551616
  --> h3 : s % 256 + s / 256 % 256 ≤ m
  --> S : sdot T K x y i j = ∑ k ∈ range (4 * (s % 256 + s / 256 % 256)), ∑ c ∈ range 2, itm T y j (ent b k c) c
  --> H : (spar T e✝ (row y j) (4294967296 * 4294967296) (s / 65536) (s % 256) + if s / 256 % 256 = 0 then 0 else spar T e✝ (row y j) 67633152 (s / 65536 - 9 * (s % 256)) (s / 256 % 256)) + 576460752303423488 < 18446744073709551616
  --> ⊢ ↑(csub ((spar T e✝ (row y j) (4294967296 * 4294967296) (s / 65536) (s % 256) + if s / 256 % 256 = 0 then 0 else spar T e✝ (row y j) 67633152 (s / 65536 - 9 * (s % 256)) (s / 256 % 256)) + 576460752303423488) ((s % 256 + s / 256 % 256) * 54043195528445952)) = …
  rewrite [e, S, sMul, sum_range_add, Nat.cast_add, Nat.cast_add, spar_ok B L 0 om! om!]; clear e
  --> h : lo y = 0 ∧ e + 1 = row y j + 16 * (y % 128) ∧ 0 < s ∧ n + 1 = min (x % 128) (y % 128 - lo x) ∧ hi x ≤ K
  --> H✝ : csub ((spar T e (row y j) (4294967296 * 4294967296) (s / 65536) (s % 256) + if s / 256 % 256 = 0 then 0 else spar T e (row y j) 67633152 (s / 65536 - 9 * (s % 256)) (s / 256 % 256)) + 576460752303423488) … < 18446744073709551616
  --> H : (spar T e (row y j) (4294967296 * 4294967296) (s / 65536) (s % 256) + if s / 256 % 256 = 0 then 0 else spar T e (row y j) 67633152 (s / 65536 - 9 * (s % 256)) (s / 256 % 256)) + 576460752303423488 < 18446744073709551616
  --> ⊢ (long)
  split_ifs at H ⊢ with k; rewrite [k]; swap; rewrite [spar_ok B L (s%256) om! om!]
  --> k : ¬s / 256 % 256 = 0;  H : … + … + 576460752303423488 < 18446744073709551616  ⊢ (long)
  all_goals simp only [sum_add_distrib,sum_const,card_range,nsmul_eq_mul,zero_add,sum_range_zero]; push_cast; ring
lemma Mach.dot {K l m} (V : Mach t T) (h : okStrip t x e = 1 ∧ hi x ≤ K) (k : okStrip t y e = 1) (hl : l< m+8 ∧ e ≤ SZ t ∧ i<32 ∧ j<32 ∧ e*512 ≤ p) :
    pair0 T p t x y i j l m<2^^64 → (pair0 T p t x y i j l m:ℝ) = 2^^59+sdot T K x y i j := by
  have := hi_eq x; have := hi_eq y; have := meet.eq_1 x y
  --> this✝¹ : hi x = lo x + x % 128;  this✝ : hi y = lo y + y % 128
  --> this : meet x y = min (hi x) (hi y) - max (lo x) (lo y)
  have B := V.row (p:=p) (r:=j) k om! om! om!
  --> B : y % 128 ≠ 0 → Row T p (Numerics.row y j) (y % 128)
  have P := pair_eq (V.row (r:=i) h.1 om! om! om!) B h.2
  --> P : pair T p x y i j < 18446744073709551616 → ↑(pair T p x y i j) = 576460752303423488 + sdot T K x y i j
  unfold pair0; dsimp only; generalize hn : min (x%128) _ = n; generalize E : ite (0<n ∧ 2<_ ∧ _<0+1) (SN _) 0 = s; split_ifs
  --> n : ℕ;  hn : min (x % 128) (y % 128 - lo x) = n;  s : ℕ
  --> E : (if 0 < n ∧ 2 < UD (UB t + x / 16384) % 4 ∧ UD (UB t + x / 16384) / 274877906944 % 8 + lo y < 0 + 1 then SN (UD (UB t + x / 16384) / 2199023255552 * 32 + i * (x % 128) + (n - 1)) else 0) = s
  --> h✝ : x % 128 = 0 ∨ y % 128 = 0 ∨ m + 8 ≤ l
  --> ⊢ 576460752303423488 < 18446744073709551616 → ↑576460752303423488 = 576460752303423488 + sdot T K x y i j
  · rwa [pair, if_pos om!] at P
  --> n : ℕ;  hn : min (x % 128) (y % 128 - lo x) = n;  s : ℕ
  --> E : (if 0 < n ∧ 2 < UD (UB t + x / 16384) % 4 ∧ UD (UB t + x / 16384) / 274877906944 % 8 + lo y < 0 + 1 then SN (UD (UB t + x / 16384) / 2199023255552 * 32 + i * (x % 128) + (n - 1)) else 0) = s
  --> h✝¹ : ¬(x % 128 = 0 ∨ y % 128 = 0 ∨ m + 8 ≤ l);  h✝ : 0 < s
  --> ⊢ sparse T (min (Numerics.row y j + 16 * (y % 128) - 1) (p - 1)) (Numerics.row y j) (s / 65536) (s % 256) (s / 256 % 256) < 18446744073709551616 → ↑(sparse T (min (Numerics.row y j + 16 * (y % 128) - 1) (p - 1)) (Numerics.row y j) (s / 65536) (s % 256) (s / 256 % 256)) = …
  · split_ifs at E; swap; /-> h✝ : ¬(0 < n ∧ 2 < UD (UB t + x / 16384) % 4 ∧ UD (UB t + x / 16384) / 274877906944 % 8 + lo y < 0 + 1);  E : 0 = s -/ omega
    --> h✝ : 0 < n ∧ 2 < UD (UB t + x / 16384) % 4 ∧ UD (UB t + x / 16384) / 274877906944 % 8 + lo y < 0 + 1
    --> E : SN (UD (UB t + x / 16384) / 2199023255552 * 32 + i * (x % 128) + (n - 1)) = s
    obtain ⟨-,a,b⟩ := (ok h.1).resolve_left om!; unfold units at a b; replace b := (b 0 om!).2; rewrite [add_zero] at b
    --> a : x / 16384 + (17 * (x % 128) + 15) / 16 ≤ e;  b : UD (UB t + x / 16384) / 4 % 68719476736 = x
    have S := V.sp (x/16384) om!; rewrite [b] at S; replace S := ok S; have := (B om!).hi
    --> S : UD (UB t + x / 16384) % 4 ≠ 3 ∨ UD (UB t + x / 16384) / 274877906944 % 8 ≠ 0 ∨ x / 16384 ≠ x / 16384 ∨ ∀ r < 32, okRowT T x r (UD (UB t + x / 16384) / 2199023255552 * 32 + r * (x % 128)) = 1
    --> this : Numerics.row y j + 17 * (y % 128) ≤ p
    exact sparse_ok (B om!) (((S.resolve_left om!).resolve_left om!).resolve_left om! i om!) E om!
  --> n : ℕ;  hn : min (x % 128) (y % 128 - lo x) = n;  s : ℕ
  --> E : (if 0 < n ∧ 2 < UD (UB t + x / 16384) % 4 ∧ UD (UB t + x / 16384) / 274877906944 % 8 + lo y < 0 + 1 then SN (UD (UB t + x / 16384) / 2199023255552 * 32 + i * (x % 128) + (n - 1)) else 0) = s
  --> h✝² : ¬(x % 128 = 0 ∨ y % 128 = 0 ∨ m + 8 ≤ l);  h✝¹ : ¬0 < s;  h✝ : (lo x + lo y) * 64 + n < 49
  --> ⊢ (long)
  · rewrite [pair, if_neg om!, segs, if_pos om!, seg, corr, corr, show meet x y = n from om!, show lo x = 0 from om!, show lo y = 0 from om!, max_self, Nat.sub_self, if_pos rfl, if_pos rfl, Nat.zero_add, Nat.sub_zero, Nat.sub_zero] at P
    simpa only [Nat.add_zero] using P
  --> n : ℕ;  hn : min (x % 128) (y % 128 - lo x) = n;  s : ℕ
  --> E : (if 0 < n ∧ 2 < UD (UB t + x / 16384) % 4 ∧ UD (UB t + x / 16384) / 274877906944 % 8 + lo y < 0 + 1 then SN (UD (UB t + x / 16384) / 2199023255552 * 32 + i * (x % 128) + (n - 1)) else 0) = s
  --> h✝² : ¬(x % 128 = 0 ∨ y % 128 = 0 ∨ m + 8 ≤ l);  h✝¹ : ¬0 < s;  h✝ : ¬(lo x + lo y) * 64 + n < 49
  --> ⊢ pair T p x y i j < 18446744073709551616 → ↑(pair T p x y i j) = 576460752303423488 + sdot T K x y i j
  exact P
lemma count_spec (P n) : count P n ≤ n ∧ ∀ l<n, count P n ≤ l → strip P l = 0 := by
  induction n <;> rw [count] <;> grind
lemma ND_le (P) : ND P ≤ 8 := (count_spec P 8).1
lemma ND_zero {P l} (h : l<8) : ND P ≤ l → strip P l = 0 := (count_spec P 8).2 l h
lemma Op_eq (n) (h : ND (a+i/32) ≤ n) (k : n ≤ 8) : OpT T a i j = ∑ l<n, un l*dg T (strip (a+i/32) l) (i%32) j :=
  (sCut _ h fun l _ h => by rw [ND_zero om! h, ← dg, dg0 (by simp [hi]), mul_zero]).symm
lemma sTri {nl nb : ℕ} (F : Mat) (h : ∀ m<nb, ∀ l<8, nl ≤ m+l → F m l = 0) :
    4*∑ l<nl, un (l+1)*∑ m< min nb (l+1), (if l< m+8 then F m (l-m) else 0) = ∑ m<nb, ∑ l<8, un m*un l*F m l := by
  trans ∑ k<nl, ∑ m<nb, ∑ l<8, if k=m+l then un m*un l*F m l else 0
  --> ⊢ … = ∑ k ∈ range nl, ∑ m ∈ range nb, ∑ l ∈ range 8, if k = m + l then un m * un l * F m l else 0
  · sout; refine sC fun k _ => .symm ?_
    --> k : ℕ;  x✝ : k < nl
    --> ⊢ (∑ m ∈ range nb, …) = ∑ i ∈ range (min nb (k + 1)), 4 * (un (k + 1) * if k < i + 8 then F i (k - i) else 0)
    rw [sCut (min nb (k+1)) om! fun m _ _ => sZ fun l _ => if_neg om!]
    --> ⊢ (∑ i ∈ range (min nb (k + 1)), ∑ i_1 ∈ range 8, if k = i + i_1 then un i * un i_1 * F i i_1 else 0) = …
    refine sC fun m _ => ?_
    --> m : ℕ;  x✝ : m < min nb (k + 1)
    --> ⊢ (∑ i ∈ range 8, if k = m + i then un m * un i * F m i else 0) = 4 * (un (k + 1) * if k < m + 8 then F m (k - m) else 0)
    obtain ⟨l,rfl⟩ := Nat.exists_eq_add_of_le (om! : m ≤ k)
    --> l : ℕ;  x✝¹ : m + l < nl;  x✝ : m < min nb (m + l + 1)
    --> ⊢ (∑ i ∈ range 8, if m + l = m + i then un m * un i * F m i else 0) = 4 * (un (m + l + 1) * if m + l < m + 8 then F m (m + l - m) else 0)
    simp [un]; /-> ⊢ (if l < 8 then 4 / 134217728 ^ (m + 1) * (4 / 134217728 ^ (l + 1)) * F m l else 0) = if l < 8 then 4 * (4 / 134217728 ^ (m + l + 1 + 1) * F m l) else 0 -/ ring_nf
  --> ⊢ (∑ k ∈ range nl, ∑ m ∈ range nb, ∑ l ∈ range 8, if k = m + l then un m * un l * F m l else 0) = …
  · refine front1 fun m hm => front1 fun l hl => ?_
    --> m : ℕ;  hm : m < nb;  l : ℕ;  hl : l < 8
    --> ⊢ (∑ i0 ∈ range nl, if i0 = m + l then un m * un l * F m l else 0) = un m * un l * F m l
    simp +contextual [h m hm l hl]
lemma un_pos (l) : 0<un l := by unfold un; /-> ⊢ 0 < 4 / 134217728 ^ (l + 1) -/ positivity
lemma cdm (a b : ℕ) : (a:ℝ) = b*(a/b:ℕ)+(a%b:ℕ) := by exact_mod_cast (Nat.div_add_mod a b).symm
lemma cml (a b : ℕ) [NeZero b] : ((a%b:ℕ):ℝ) ≤ b ∧ 0 ≤ ((a%b:ℕ):ℝ) := ⟨mod_cast (Nat.mod_lt a (NeZero.pos b)).le,pos!⟩
lemma carry_ok (h : carry a b<2^^64) : a<2^^64 ∧ b<2^^64 ∧ |(carry a b:ℝ)-a-(b-2^^62)/2^^27| ≤ 1 := by
  unfold carry at *; split_ifs at *; swap; /-> h✝ : ¬b ≤ 18446744073709551615;  h : b < 18446744073709551616  ⊢ a < 18446744073709551616 ∧ b < 18446744073709551616 ∧ |↑b - ↑a - (↑b - 4611686018427387904) / 134217728| ≤ 1 -/ omega
  --> h✝ : b ≤ 18446744073709551615;  h : csub (a + b / 134217728) 34359738368 < 18446744073709551616
  --> ⊢ a < 18446744073709551616 ∧ b < 18446744073709551616 ∧ |↑(csub (a + b / 134217728) 34359738368) - ↑a - …| ≤ 1
  obtain ⟨h,e⟩ := csub_ok h; have A := cdm b 2^^27; have B := cml b 2^^27
  --> h : a + b / 134217728 < 18446744073709551616
  --> e : ↑(csub (a + b / 134217728) 34359738368) = ↑(a + b / 134217728) - ↑34359738368
  --> A : ↑b = ↑134217728 * ↑(b / 134217728) + ↑(b % 134217728)
  --> B : ↑(b % 134217728) ≤ ↑134217728 ∧ 0 ≤ ↑(b % 134217728)
  rewrite [e,abs_le]; push_cast at A B ⊢; /-> A : ↑b = 134217728 * ↑(b / 134217728) + ↑(b % 134217728);  B : ↑(b % 134217728) ≤ 134217728 ∧ 0 ≤ ↑(b % 134217728)  ⊢ a < 18446744073709551616 ∧ b < 18446744073709551616 ∧ -1 ≤ ↑a + ↑(b / 134217728) - 34359738368 - ↑a - … ∧ ↑a + ↑(b / 134217728) - 34359738368 - ↑a - (↑b - 4611686018427387904) / 134217728 ≤ 1 -/ exact ⟨om!,om!,lin!,lin!⟩
lemma Mach.dg_le (V : Mach t T) (h : okStrip t x e = 1) (he : e ≤ SZ t) (hr : r<32) : |dg T x r j| ≤ 2^^28 := by
  have : digT T x r j ≤ 2^^28 := by
    rewrite [digT,hi_eq]; split_ifs; swap; /-> h✝ : ¬(lo x ≤ j / 32 ∧ j / 32 < lo x + x % 128)  ⊢ 67633152 ≤ 268435456 -/ omega
    --> h✝ : lo x ≤ j / 32 ∧ j / 32 < lo x + x % 128
    --> ⊢ field (T (Numerics.row x r + (j / 2 - 16 * lo x))) j ≤ 268435456
    obtain ⟨_,_⟩ := (V.row h he hr le_rfl om!).w (j/2-16*lo x) om!
    --> left✝ : T (Numerics.row x r + (j / 2 - 16 * lo x)) % 34359738368 < 268435456
    --> right✝ : T (Numerics.row x r + (j / 2 - 16 * lo x)) < 9223372036854775808
    unfold field; /-> ⊢ (if j % 2 = 0 then T … % 34359738368 else T (Numerics.row x r + (j / 2 - 16 * lo x)) / 34359738368) ≤ 268435456 -/ split_ifs <;> omega
  rewrite [dg,abs_le]; rify at this; /-> this : ↑(digT T x r j) ≤ 268435456  ⊢ -268435456 ≤ ↑(digT T x r j) - 67633152 ∧ ↑(digT T x r j) - 67633152 ≤ 268435456 -/ constructor <;> linarith [(digT T x r j).cast_nonneg (α:=ℝ)]
lemma sB {f : Vec} (m : ℕ) (c : ℝ) {d} (h : ∀ i<n, |f i| ≤ c) (k : n ≤ m := by omega) (e : 0 ≤ c ∧ m*c ≤ d := by norm_num) : |∑ i<n, f i| ≤ d := by
  have := e.1; /-> this : 0 ≤ c -/ grw [sA h, sum_const, card_range, nsmul_eq_mul, k, e.2]
def lev (T : ℕ → ℕ) (K o i j b l : ℕ) := ∑ m< min b (l+1), ∑ s<ns o, if l< m+8 then sdot T K (strip (jB o s+i/32) m) (strip (jA o s+j/32) (l-m)) (i%32) (j%32) else 0
lemma Mach.rough {o M N K} (V : Mach t T) (h : okRough t o M N K = 1) (hi : i<32*M) (hj : j<32*N) (hn : need o i j = 1) :
    |OutT T o i j-∑ s<ns o, ∑ k<32*K, OpT T (jB o s) i k*OpT T (jA o s) j k| ≤ slack (cell o (i/32) (j/32)) := by
  obtain ⟨h8,ho,hK,hM,hN,hT,hC⟩ := ok h
  --> h8 : nb o ≤ 8;  ho : o < 549755813888;  hK : K ≤ 128;  hM : M ≤ 128;  hN : N ≤ 128
  --> hT : ∀ s < ns o, okTerm t o s M N K = 1
  --> hC : ∀ I < M, ∀ J < N, o % 16 = 1 ∧ I < J ∨ okCell t o I J (cell o I J) = 1
  obtain ⟨c1,c2,c3,c4⟩ := ok ((hC (i/32) om! (j/32) om!).resolve_left (by have := ok hn; /-> this : o % 16 = 0 ∨ if o % 16 = 1 then j ≤ i else i / (o % 16 - 1) = j / (o % 16 - 1)  ⊢ ¬(o % 16 = 1 ∧ i / 32 < j / 32) -/ split_ifs at this <;> omega))
  --> c1 : cell o (i / 32) (j / 32) % 16 = 0 ∨ start o ≤ cell o (i / 32) (j / 32) / 128 ∧ cell o (i / 32) (j / 32) / 128 + 2 * (cell o (i / 32) (j / 32) % 16) ≤ SZ t
  --> c2 : ∀ k < 2 * (cell o (i / 32) (j / 32) % 16), UD (UB t + (cell o (i / 32) (j / 32) / 128 + k)) = 1 + 4 * (k / 2 + 16 * (2 * (i / 32) + k % 2) + 4096 * (j / 32) + 524288 * o) + 1152921504606846976 * if k / 2 + 1 = cell o (i / 32) (j / 32) % 16 then cell o (i / 32) (j / 32) / 16 % 8 else cell o (i / 32) (j / 32) / 32 % 4 * 2
  --> c3 : ∀ s < ns o, ND (jB o s + i / 32) ≤ parts o (cell o (i / 32) (j / 32) / 16 % 8)
  --> c4 : if cell o (i / 32) (j / 32) / 16 % 2 = 1 then 0 < cell o (i / 32) (j / 32) % 16 else ∀ s < ns o, ∀ m < parts o (cell o (i / 32) (j / 32) / 16 % 8), ∀ l < 8, m + l < cell o (i / 32) (j / 32) % 16 ∨ meet (strip (jB o s + i / 32) m) (strip (jA o s + j / 32) l) = 0
  have RB (s hs l hl) := ok (ok (hT s hs)).1 (i/32) om! l hl
  --> RB : ∀ s < ns o, ∀ l < 8, okStrip t (strip (jB o s + i / 32) l) (start o) = 1 ∧ Numerics.hi (strip (jB o s + i / 32) l) ≤ K
  have RA (s hs l hl) := ok (ok (hT s hs)).2 (j/32) om! l hl
  --> RA : ∀ s < ns o, ∀ l < 8, okStrip t (strip (jA o s + j / 32) l) (start o) = 1 ∧ Numerics.hi (strip (jA o s + j / 32) l) ≤ K
  unfold OutT valT slack
  --> ⊢ |4 * ∑ l ∈ range (cell o (i / 32) (j / 32) % 16), un (l + 1) * (↑(T (cell o (i / 32) (j / 32) / 128 * 512 + (i % 32 * 32 + j % 32) + l * 1024)) - 4611686018427387904) - …| ≤ if cell o (i / 32) (j / 32) / 16 % 2 = 0 then 0 else 6 * un (cell o (i / 32) (j / 32) % 16)
  generalize cell o (i/32) (j/32) = c at *
  --> c : ℕ;  c1 : c % 16 = 0 ∨ start o ≤ c / 128 ∧ c / 128 + 2 * (c % 16) ≤ SZ t
  --> c2 : ∀ k < 2 * (c % 16), UD (UB t + (c / 128 + k)) = … + 1152921504606846976 * if k / 2 + 1 = c % 16 then c / 16 % 8 else c / 32 % 4 * 2
  --> c3 : ∀ s < ns o, ND (jB o s + i / 32) ≤ parts o (c / 16 % 8)
  --> c4 : if c / 16 % 2 = 1 then 0 < c % 16 else ∀ s < ns o, ∀ m < parts o (c / 16 % 8), ∀ l < 8, m + l < c % 16 ∨ …
  --> ⊢ |4 * ∑ l ∈ range (c % 16), un (l + 1) * (↑(T (c / 128 * 512 + (i % 32 * 32 + j % 32) + l * 1024)) - 4611686018427387904) - …| ≤ if c / 16 % 2 = 0 then 0 else 6 * un (c % 16)
  replace h8 : parts o (c/16%8) ≤ 8 := by unfold parts; /-> ⊢ (if c / 16 % 8 / 2 = 0 then nb o else c / 16 % 8 / 2) ≤ 8 -/ split_ifs <;> omega
  have hb : parts o (c/32%4*2) = parts o (c/16%8) := by rw [parts, parts, show c/32%4*2/2 = c/16%8/2 from om!]
  generalize eb : parts o (c/16%8) = b at *
  --> b : ℕ;  eb : parts o (c / 16 % 8) = b;  c3 : ∀ s < ns o, ND (jB o s + i / 32) ≤ b
  --> c4 : if c / 16 % 2 = 1 then 0 < c % 16 else ∀ s < ns o, ∀ m < b, …;  h8 : b ≤ 8
  --> hb : parts o (c / 32 % 4 * 2) = b
  have A (p l) (c0 : start o*512 ≤ p ∧ start o ≤ SZ t) (H : mulv T p t l i j o b<2^^64) : (mulv T p t l i j o b:ℝ)-2^^62 = lev T K o i j b l := by
    rewrite [mulv, if_pos hn] at H ⊢; unfold lev; simp only [-eq_self, dvs_eq, ← Nat.mod_def] at H ⊢
    --> H : csub (∑ i_1 ∈ range (ns o * min b (l + 1)), pair0 T p t (strip (jB o (i_1 % ns o) + i / 32) (i_1 / ns o)) (strip (jA o (i_1 % ns o) + j / 32) (l - i_1 / ns o)) (i % 32) (j % 32) l (i_1 / ns o) + (4611686018427387904 - ns o * min b (l + 1) * 576460752303423488)) (ns o * min b (l + 1) * 576460752303423488 - 4611686018427387904) < 18446744073709551616
    --> ⊢ (long)
    obtain ⟨H,e⟩ := csub_ok H
    --> H : … + … < 18446744073709551616  ⊢ (long)
    have k (a b : ℕ) : ((a-b:ℕ):ℝ)-(b-a:ℕ) = a-b := by rcases le_total a b with h|h <;> simp [h]
    rewrite [e, Nat.cast_add, add_sub_assoc, k]
    replace H := Nat.lt_of_add_right_lt H
    --> H : … < 18446744073709551616  ⊢ (long)
    rewrite [sMul] at H ⊢; so [dv,md] at H ⊢; push_cast
    --> H : ∑ i_1 ∈ range (min b (l + 1)), ∑ i_2 ∈ range (ns o), pair0 T p t (strip (jB o i_2 + i / 32) i_1) (strip (jA o i_2 + j / 32) (l - i_1)) (i % 32) (j % 32) l i_1 < 18446744073709551616
    --> ⊢ ∑ i_1 ∈ range (min b (l + 1)), ∑ x ∈ range (ns o), ↑(pair0 T p t (strip (jB o x + i / 32) i_1) (strip (jA o x + j / 32) (l - i_1)) (i % 32) (j % 32) l i_1) + (4611686018427387904 - ↑(ns o) * min (↑b) (↑l + 1) * 576460752303423488) - 4611686018427387904 = ∑ m ∈ range (min b (l + 1)), ∑ s ∈ range (ns o), if l < m + 8 then sdot T K (strip (jB o s + i / 32) m) (strip (jA o s + j / 32) (l - m)) (i % 32) (j % 32) else 0
    rw [sC fun m hm => sC (g := fun s => 2^^59+if l< m+8 then sdot T K (strip (jB o s+i/32) m) (strip (jA o s+j/32) (l-m)) (i%32) (j%32) else 0) fun s hs => ?_]
    --> ⊢ ∑ i_1 ∈ range (min b (l + 1)), ∑ i_2 ∈ range (ns o), (576460752303423488 + if l < i_1 + 8 then sdot T K (strip (jB o i_2 + i / 32) i_1) (strip (jA o i_2 + j / 32) (l - i_1)) (i % 32) (j % 32) else 0) + … - 4611686018427387904 = …
    · simp only [sum_add_distrib, sum_const, card_range, nsmul_eq_mul]; push_cast; ring
    --> m : ℕ;  hm : m < min b (l + 1);  s : ℕ;  hs : s < ns o
    --> ⊢ ↑(pair0 T p t (strip (jB o s + i / 32) m) (strip (jA o s + j / 32) (l - m)) (i % 32) (j % 32) l m) = 576460752303423488 + …
    split_ifs with q
    --> q : l < m + 8  ⊢ … = 576460752303423488 + …
    · refine V.dot (RB s hs m om!) (RA s hs _ om!).1 om! (lt_of_le_of_lt ?_ H)
      --> ⊢ pair0 T p t (strip (jB o s + i / 32) m) (strip (jA o s + j / 32) (l - m)) (i % 32) (j % 32) l m ≤ ∑ i_1 ∈ range (min b (l + 1)), ∑ i_2 ∈ range (ns o), pair0 T p t (strip (jB o i_2 + i / 32) i_1) (strip (jA o i_2 + j / 32) (l - i_1)) (i % 32) (j % 32) l i_1
      grw [← single_le_sum_of_canonicallyOrdered (mem_range.2 hm), ← single_le_sum_of_canonicallyOrdered (mem_range.2 hs)]
    --> q : ¬l < m + 8  ⊢ … = 576460752303423488 + 0
    · rw [pair0, if_pos om!]; /-> ⊢ ↑576460752303423488 = 576460752303423488 + 0 -/ simp
  have B (n) (h : 16 ≤ n ∨ n = c%16 ∧ c/16%2 = 0) : ∑ s<ns o, ∑ k<32*K, OpT T (jB o s) i k*OpT T (jA o s) j k = 4*∑ l<n, un (l+1)*lev T K o i j b l := by
    refine (sC fun s hs => .trans ?_ (sTri (nl:=n) (nb:=b) (fun m l => sdot T K (strip (jB o s+i/32) m) (strip (jA o s+j/32) l) (i%32) (j%32)) fun m hm l hl _ => ?_).symm).trans ?_
    --> s : ℕ;  hs : s < ns o
    --> ⊢ … = ∑ m ∈ range b, ∑ l ∈ range 8, un m * un l * sdot T K (strip (jB o s + i / 32) m) (strip (jA o s + j / 32) l) (i % 32) (j % 32)
    · simp only [sdot, Op_eq _ (c3 s hs) h8, Op_eq 8 (ND_le (jA o s+_)) le_rfl]; /-> ⊢ ∑ i_1 ∈ range (32 * K), (∑ l ∈ range b, un l * dg T (strip (jB o s + i / 32) l) (i % 32) i_1) * ∑ l ∈ range 8, un l * dg T (strip (jA o s + j / 32) l) (j % 32) i_1 = ∑ m ∈ range b, ∑ l ∈ range 8, un m * un l * ∑ c ∈ range (32 * K), dg T (strip (jB o s + i / 32) m) (i % 32) c * dg T (strip (jA o s + j / 32) l) (j % 32) c -/ sring
    --> s : ℕ;  hs : s < ns o;  m : ℕ;  hm : m < b;  l : ℕ;  hl : l < 8;  x✝ : n ≤ m + l
    --> ⊢ sdot T K (strip (jB o s + i / 32) m) (strip (jA o s + j / 32) l) (i % 32) (j % 32) = 0
    · rw [if_neg om!] at c4; /-> c4 : ∀ s < ns o, ∀ m < b, ∀ l < 8, m + l < c % 16 ∨ meet (strip (jB o s + i / 32) m) (strip (jA o s + j / 32) l) = 0 -/ simp [sdot_eq (RB s hs m om!).2, (c4 s hs m hm l hl).resolve_left om!]
    --> ⊢ (∑ i_1 ∈ range (ns o), 4 * ∑ l ∈ range n, un (l + 1) * ∑ m ∈ range (min b (l + 1)), if l < m + 8 then sdot T K (strip (jB o i_1 + i / 32) m) (strip (jA o i_1 + j / 32) (l - m)) (i % 32) (j % 32) else 0) = …
    unfold lev; sout; exact sum_comm.trans (sC fun _ _ => sum_comm)
  obtain z|z := (c%16).eq_zero_or_pos
  --> z : c % 16 = 0
  · have : c/16%2 = 0 := by split_ifs at c4 <;> omega
    simp [B 0 om!,z,this]
  --> z : c % 16 > 0
  replace c1 := c1.resolve_left om!
  --> c1 : start o ≤ c / 128 ∧ c / 128 + 2 * (c % 16) ≤ SZ t
  generalize hp : c/128*512+(i%32*32+j%32) = q
  --> q : ℕ;  hp : c / 128 * 512 + (i % 32 * 32 + j % 32) = q
  --> ⊢ |4 * ∑ l ∈ range (c % 16), un (l + 1) * (↑(T (q + l * 1024)) - 4611686018427387904) - …| ≤ …
  have C (l) (hl : l<c%16) : ∃ p, start o*512 ≤ p ∧ T (q+l*1024)<2^^64 ∧ T (q+l*1024) = level T p t l i j o (if l+1=c%16 then c/16%8 else c/32%4*2) := by
    generalize hq : q+l*1024 = p
    --> p : ℕ;  hq : q + l * 1024 = p
    --> ⊢ ∃ p_1, start o * 512 ≤ p_1 ∧ T p < 18446744073709551616 ∧ T p = level T p_1 t l i j o …
    refine ⟨p,om!,Nat.lt_succ_of_le (V.le p om!),?_⟩
    --> ⊢ T p = level T p t l i j o (if l + 1 = c % 16 then c / 16 % 8 else c / 32 % 4 * 2)
    obtain ⟨ext,e⟩ := V.eq p
    --> ext : ℕ;  e : T p = vstep T p t ext (UD (UB t + p / 512))
    have := c2 (2*l+i/16%2) om!
    --> this : UD (UB t + (c / 128 + (2 * l + i / 16 % 2))) = 1 + 4 * ((2 * l + i / 16 % 2) / 2 + 16 * (2 * (i / 32) + (2 * l + i / 16 % 2) % 2) + 4096 * (j / 32) + 524288 * o) + 1152921504606846976 * if (2 * l + i / 16 % 2) / 2 + 1 = c % 16 then c / 16 % 8 else c / 32 % 4 * 2
    rewrite [show c/128+(2*l+i/16%2) = p/512 from om!, dv om!, md om!] at this
    --> this : UD (UB t + p / 512) = 1 + 4 * (l + 16 * (2 * (i / 32) + i / 16 % 2) + 4096 * (j / 32) + 524288 * o) + 1152921504606846976 * if l + 1 = c % 16 then c / 16 % 8 else c / 32 % 4 * 2
    generalize UD _ = d, (if l+1=c%16 then c/16%8 else c/32%4*2) = f at this e ⊢
    --> d f : ℕ
    --> this : d = 1 + 4 * (l + 16 * (2 * (i / 32) + i / 16 % 2) + 4096 * (j / 32) + 524288 * o) + 1152921504606846976 * f
    --> e : T p = vstep T p t ext d  ⊢ T p = level T p t l i j o f
    rewrite [e, vstep, if_neg om!, if_pos om!]
    --> ⊢ level T p t (d / 4 % 16) (d / 64 % 256 * 16 + p / 32 % 16) (d / 16384 % 128 * 32 + p % 32) (d / 2097152 % 549755813888) (d / 1152921504606846976) = level T p t l i j o f
    with_reducible congr 1 <;> omega
  have D (l) (hl : l+c/16%2<c%16) : (T (q+l*1024):ℝ)-2^^62 = lev T K o i j b l := by
    obtain ⟨p,_,H,e⟩ := C l om!
    --> p : ℕ;  left✝ : start o * 512 ≤ p;  H : T (q + l * 1024) < 18446744073709551616
    --> e : T (q + l * 1024) = level T p t l i j o (if l + 1 = c % 16 then c / 16 % 8 else c / 32 % 4 * 2)
    rewrite [e] at H ⊢; /-> H : level T p t l i j o (if l + 1 = c % 16 then c / 16 % 8 else c / 32 % 4 * 2) < 18446744073709551616  ⊢ ↑(level T p t l i j o (if l + 1 = c % 16 then c / 16 % 8 else c / 32 % 4 * 2)) - 4611686018427387904 = lev T K o i j b l -/ split_ifs at H ⊢ <;> so [-eq_self,level,hb,eb] at H ⊢ <;> exact A _ _ om! H
  split_ifs
  --> h✝ : c / 16 % 2 = 0
  --> ⊢ |4 * ∑ l ∈ range (c % 16), un (l + 1) * (↑(T (q + l * 1024)) - 4611686018427387904) - ∑ s ∈ range (ns o), ∑ k ∈ range (32 * K), OpT T (jB o s) i k * OpT T (jA o s) j k| ≤ 0
  · rewrite [B (c%16) om!]; /-> ⊢ |… - 4 * ∑ l ∈ range (c % 16), un (l + 1) * lev T K o i j b l| ≤ 0 -/ so [D,sub_self,abs_zero,le_rfl]
  --> h✝ : ¬c / 16 % 2 = 0  ⊢ … ≤ 6 * un (c % 16)
  obtain ⟨n,e⟩ := Nat.exists_eq_add_one.2 z
  --> n : ℕ;  e : c % 16 = n + 1
  obtain ⟨p,_,H,E⟩ := C n om!
  --> p : ℕ;  left✝ : start o * 512 ≤ p;  H : T (q + n * 1024) < 18446744073709551616
  --> E : T (q + n * 1024) = level T p t n i j o (if n + 1 = c % 16 then c / 16 % 8 else c / 32 % 4 * 2)
  rewrite [if_pos om!, level, if_neg om!, eb] at E; rewrite [E] at H
  --> H : carry ((fun l => mulv T p t l i j o b) n) (carry ((fun l => mulv T p t l i j o b) (n + 1)) ((fun l => mulv T p t l i j o b) (n + 2))) < 18446744073709551616
  --> E : T (q + n * 1024) = carry ((fun l => mulv T p t l i j o b) n) (carry ((fun l => mulv T p t l i j o b) (n + 1)) ((fun l => mulv T p t l i j o b) (n + 2)))
  obtain ⟨a0,H,e1⟩ := carry_ok H; obtain ⟨a1,a2,e2⟩ := carry_ok H
  --> a0 : (fun l => mulv T p t l i j o b) n < 18446744073709551616;  H : carry … … < 18446744073709551616
  --> e1 : |↑(carry ((fun l => mulv T p t l i j o b) n) (carry ((fun l => mulv T p t l i j o b) (n + 1)) ((fun l => mulv T p t l i j o b) (n + 2)))) - ↑((fun l => mulv T p t l i j o b) n) - (↑(carry ((fun l => mulv T p t l i j o b) (n + 1)) ((fun l => mulv T p t l i j o b) (n + 2))) - 4611686018427387904) / 134217728| ≤ 1
  --> a1 : (fun l => mulv T p t l i j o b) (n + 1) < 18446744073709551616
  --> a2 : (fun l => mulv T p t l i j o b) (n + 2) < 18446744073709551616
  --> e2 : |↑(carry ((fun l => mulv T p t l i j o b) (n + 1)) ((fun l => mulv T p t l i j o b) (n + 2))) - ↑((fun l => mulv T p t l i j o b) (n + 1)) - (↑((fun l => mulv T p t l i j o b) (n + 2)) - 4611686018427387904) / 134217728| ≤ 1
  have L (l) : |lev T K o i j b l| ≤ 2^^74 := sB 8 2^^71 fun m _ => sB 8 2^^68 (k := by unfold ns; omega) fun s hs => by
    --> l m : ℕ;  x✝ : m < min b (l + 1);  s : ℕ;  hs : s < ns o
    --> ⊢ |if l < m + 8 then sdot T K (strip (jB o s + i / 32) m) (strip (jA o s + j / 32) (l - m)) (i % 32) (j % 32) else 0| ≤ 295147905179352825856
    split_ifs; swap; /-> h✝ : ¬l < m + 8  ⊢ |0| ≤ 295147905179352825856 -/ simp
    --> h✝ : l < m + 8  ⊢ |…| ≤ 295147905179352825856
    refine sB 4096 2^^56 fun k _ => ?_
    --> k : ℕ;  x✝ : k < 32 * K
    --> ⊢ |dg T (strip (jB o s + i / 32) m) (i % 32) k * dg T (strip (jA o s + j / 32) (l - m)) (j % 32) k| ≤ 72057594037927936
    grw [abs_mul, V.dg_le (RB s hs _ om!).1 om! om!, V.dg_le (RA s hs _ om!).1 om! om!]; /-> ⊢ 268435456 * 268435456 ≤ 72057594037927936 -/ norm_num
  have P := un_pos (n+1)
  --> P : 0 < un (n + 1)
  replace L : |∑ l<16, un (n+3+l+1)*lev T K o i j b (n+3+l)| ≤ un (n+1)/8 := sB 16 (un (n+1)/128) (e:=⟨pos!,lin!⟩) fun l _ => by
    --> l : ℕ;  x✝ : l < 16  ⊢ |un (n + 3 + l + 1) * lev T K o i j b (n + 3 + l)| ≤ un (n + 1) / 128
    grw [abs_mul, L, abs_of_pos (un_pos _), un, un, ← Nat.le_add_right (n+3) l]; apply le_of_eq; ring; /-> ⊢ 1 ≤ 134217728 -/ norm_num
  rewrite [B (n+3+16) om!, e, sum_range_succ, sum_range_add, sum_range_add _ n 3, s3, add_zero n, ← A _ _ om! a0, ← A _ _ om! a1, ← A _ _ om! a2, E,
    show un (n+1+1) = un (n+1)/2^^27 by unfold un; ring, show un (n+2+1) = un (n+1)/2^^54 by unfold un; ring, sC fun l _ => by rw [D l om!]]
  rewrite [abs_le] at L e1 e2 ⊢; constructor
  --> e1 : -1 ≤ … ∧ ↑(carry ((fun l => mulv T p t l i j o b) n) (carry ((fun l => mulv T p t l i j o b) (n + 1)) ((fun l => mulv T p t l i j o b) (n + 2)))) - ↑((fun l => mulv T p t l i j o b) n) - (↑(carry ((fun l => mulv T p t l i j o b) (n + 1)) ((fun l => mulv T p t l i j o b) (n + 2))) - 4611686018427387904) / 134217728 ≤ 1
  --> e2 : -1 ≤ … ∧ ↑(carry ((fun l => mulv T p t l i j o b) (n + 1)) ((fun l => mulv T p t l i j o b) (n + 2))) - ↑((fun l => mulv T p t l i j o b) (n + 1)) - (↑((fun l => mulv T p t l i j o b) (n + 2)) - 4611686018427387904) / 134217728 ≤ 1
  --> L : -(un (n + 1) / 8) ≤ … ∧ ∑ l ∈ range 16, un (n + 3 + l + 1) * lev T K o i j b (n + 3 + l) ≤ un (n + 1) / 8
  --> ⊢ (long)
  · lcomb 4*L.2+4*un (n+1)*(e1.1+e2.1/2^^27)+(3/2-1/2^^25)*P
  --> e1 : -1 ≤ … ∧ ↑(carry ((fun l => mulv T p t l i j o b) n) (carry ((fun l => mulv T p t l i j o b) (n + 1)) ((fun l => mulv T p t l i j o b) (n + 2)))) - ↑((fun l => mulv T p t l i j o b) n) - (↑(carry ((fun l => mulv T p t l i j o b) (n + 1)) ((fun l => mulv T p t l i j o b) (n + 2))) - 4611686018427387904) / 134217728 ≤ 1
  --> e2 : -1 ≤ … ∧ ↑(carry ((fun l => mulv T p t l i j o b) (n + 1)) ((fun l => mulv T p t l i j o b) (n + 2))) - ↑((fun l => mulv T p t l i j o b) (n + 1)) - (↑((fun l => mulv T p t l i j o b) (n + 2)) - 4611686018427387904) / 134217728 ≤ 1
  --> L : -(un (n + 1) / 8) ≤ … ∧ ∑ l ∈ range 16, un (n + 3 + l + 1) * lev T K o i j b (n + 3 + l) ≤ un (n + 1) / 8
  --> ⊢ (long)
  · lcomb 4*L.1+4*un (n+1)*(e1.2+e2.2/2^^27)+(3/2-1/2^^25)*P
lemma Mach.job {o M N K} (V : Mach t T) (h : okJob t o M N K = 1) (hi : i<32*M) (hj : j<32*N) (hn : need o i j = 1) :
    OutT T o i j = ∑ s<ns o, ∑ k<32*K, OpT T (jB o s) i k*OpT T (jA o s) j k := by
  simpa [slack,(ok h).2 (i/32) om! (j/32) om!,sub_eq_zero] using V.rough (ok h).1 hi hj hn

end Numerics
end
end

section -- S.VM2

noncomputable section
namespace Numerics
set_option maxHeartbeats 400000
open Finset Gen
variable {T U : ℕ → ℕ} {t p x y z i j k l m n a b c e r q o u v w M N K A C : ℕ}
lemma un_succ (l) : un l = 2^^27*un (l+1) := by unfold un; /-> ⊢ 4 / 134217728 ^ (l + 1) = 134217728 * (4 / 134217728 ^ (l + 1 + 1)) -/ ring
lemma wv_pos (l) : 0<wv l := by rw [wv,chop_eq]; /-> ⊢ 0 < Real.exp (-(↑(WE l) / 32)) -/ exact Real.exp_pos _
lemma piece_sum (W : ℕ → ℕ) (hW : ∀ k, W k<2^^64) (h : ∀ k, k<2 ∨ m+2 ≤ k → W k = 2^^62) (hc : c ≤ 2^^28) :
    |∑ k<n+1, un k*(piece c (W k) (W (k+1)) (W (k+2)) - 2048*c) - c/2^^24*∑ k< m, un (k+1)*(W (k+2)-2^^62)| ≤ 65536*un n := by
  let S (n) := ∑ k<n, un (k+1)*(W (k+2)-2^^62)
  have A (n) : ∑ k<n, un k*(piece c (W k) (W (k+1)) (W (k+2)) - 2048*c) = c/2^^24*(S n-un n*(W (n+1)%2^^27:ℕ))-un n*8*(c*(W (n+1)/2^^27+W n%2^^27)%2^^24:ℕ) := by
    induction n with
    --> ⊢ ∑ k ∈ range 0, … = ↑c / 16777216 * (S 0 - un 0 * ↑(W (0 + 1) % 134217728)) - un 0 * 8 * ↑(c * (W (0 + 1) / 134217728 + W 0 % 134217728) % 16777216)
    | zero => rewrite [h 0 om!, h (0+1) om!, show c*(2^^62/2^^27+2^^62%2^^27)%2^^24 = 0 from om!]; /-> ⊢ … = ↑c / 16777216 * (S 0 - un 0 * ↑(4611686018427387904 % 134217728)) - un 0 * 8 * ↑0 -/ simp [S]
    | succ n ih =>
      --> ih : ∑ k ∈ range n, un k * (↑(piece c (W k) (W (k + 1)) (W (k + 2))) - 2048 * ↑c) = ↑c / 16777216 * (S n - un n * ↑(W (n + 1) % 134217728)) - un n * 8 * ↑(c * (W (n + 1) / 134217728 + W n % 134217728) % 16777216)
      --> ⊢ ∑ k ∈ range (n + 1), … = ↑c / 16777216 * (S (n + 1) - un (n + 1) * ↑(W (n + 1 + 1) % 134217728)) - un (n + 1) * 8 * ↑(c * (W (n + 1 + 1) / 134217728 + W (n + 1) % 134217728) % 16777216)
      have a := cdm (c*(W (n+2)/2^^27+W (n+1)%2^^27)) 2^^24
      --> a : ↑(c * (W (n + 2) / 134217728 + W (n + 1) % 134217728)) = ↑16777216 * ↑(c * (W (n + 2) / 134217728 + W (n + 1) % 134217728) / 16777216) + ↑(c * (W (n + 2) / 134217728 + W (n + 1) % 134217728) % 16777216)
      have b := cdm (W (n+2)) 2^^27
      --> b : ↑(W (n + 2)) = ↑134217728 * ↑(W (n + 2) / 134217728) + ↑(W (n + 2) % 134217728)
      unfold S; rewrite [sum_range_succ, sum_range_succ, ih, piece, un_succ n, add_assoc n]; push_cast at a b ⊢
      --> b : ↑(W (n + 2)) = 134217728 * ↑(W (n + 2) / 134217728) + ↑(W (n + 2) % 134217728)
      --> a : ↑c * (↑(W (n + 2) / 134217728) + ↑(W (n + 1) % 134217728)) = 16777216 * … + …  ⊢ (long)
      lcomb -un (n+1)*(8*a+c/2^^24*b)
  have B (n j) : |S (n+j)-S n| ≤ 2^^65*(un (n+1)-un (n+j+1)) := by
    induction j with
    --> ⊢ |S (n + 0) - S n| ≤ 36893488147419103232 * (un (n + 1) - un (n + 0 + 1))
    | zero => simp
    | succ j ih =>
      --> ih : |S (n + j) - S n| ≤ 36893488147419103232 * (un (n + 1) - un (n + j + 1))
      --> ⊢ |S (n + (j + 1)) - S n| ≤ 36893488147419103232 * (un (n + 1) - un (n + (j + 1) + 1))
      have : (W (n+j+2):ℝ)<2^^64 := mod_cast hW _
      have : (0:ℝ) ≤ W (n+j+2) := pos!
      rw [← add_assoc, show S (n+j+1) = S (n+j)+_ from sum_range_succ ..]; rw [abs_le, un_succ (n+j+1)] at ih ⊢
      --> ih : -(36893488147419103232 * (un (n + 1) - 134217728 * un (n + j + 1 + 1))) ≤ S (n + j) - S n ∧ S (n + j) - S n ≤ 36893488147419103232 * (un (n + 1) - 134217728 * un (n + j + 1 + 1))
      --> ⊢ -(36893488147419103232 * (un (n + 1) - un (n + j + 1 + 1))) ≤ S (n + j) + 134217728 * un (n + j + 1 + 1) * (↑(W (n + j + 2)) - 4611686018427387904) - S n ∧ S (n + j) + 134217728 * un (n + j + 1 + 1) * (↑(W (n + j + 2)) - 4611686018427387904) - S n ≤ 36893488147419103232 * (un (n + 1) - un (n + j + 1 + 1))
      constructor <;> nlinarith [un_pos (n+j+1+1)]
  replace B := B (n+1) m
  --> B : |S (n + 1 + m) - S (n + 1)| ≤ 36893488147419103232 * (un (n + 1 + 1) - un (n + 1 + m + 1))
  rw [show S (n+1+m) = S m from sCut m om! fun k _ _ => by simp [h (k+2) om!], abs_le] at B
  --> B : -(36893488147419103232 * …) ≤ S m - S (n + 1) ∧ S m - S (n + 1) ≤ 36893488147419103232 * (un (n + 1 + 1) - un (n + 1 + m + 1))
  have a := cml (W (n+1+1)) 2^^27
  --> a : ↑(W (n + 1 + 1) % 134217728) ≤ ↑134217728 ∧ 0 ≤ ↑(W (n + 1 + 1) % 134217728)
  have b := cml (c*(W (n+1+1)/2^^27+W (n+1)%2^^27)) 2^^24
  --> b : ↑(c * (W (n + 1 + 1) / 134217728 + W (n + 1) % 134217728) % 16777216) ≤ ↑16777216 ∧ 0 ≤ ↑(c * (W (n + 1 + 1) / 134217728 + W (n + 1) % 134217728) % 16777216)
  have := un_pos (n+1); have := un_succ (n+1); have := un_pos (n+1+m+1); push_cast at a b
  --> a : ↑(W (n + 1 + 1) % 134217728) ≤ 134217728 ∧ 0 ≤ ↑(W (n + 1 + 1) % 134217728);  b : … ≤ 16777216 ∧ …
  --> this✝¹ : 0 < un (n + 1);  this✝ : un (n + 1) = 134217728 * un (n + 1 + 1)
  --> this : 0 < un (n + 1 + m + 1)
  have D : |S (n+1)-un (n+1)*(W (n+1+1)%2^^27:ℕ)-S m| ≤ 2049*2^^27*un (n+1) := by rw [abs_le]; /-> ⊢ -(2049 * 134217728 * un (n + 1)) ≤ … ∧ S (n + 1) - un (n + 1) * ↑(W (n + 1 + 1) % 134217728) - S m ≤ 2049 * 134217728 * un (n + 1) -/ constructor <;> nlinarith
  replace D := nearM (c/2^^24) D
  --> D : |↑c / 16777216 * (S (n + 1) - …) - ↑c / 16777216 * S m| ≤ |↑c / 16777216| * (2049 * 134217728 * un (n + 1))
  grw [abs_of_nonneg (a := (c:ℝ)/2^^24) pos!] at D
  --> D : … ≤ ↑c / 16777216 * (2049 * 134217728 * un (n + 1))
  replace hc : (c:ℝ) ≤ 2^^28 := mod_cast hc
  rewrite [A, un_succ n]; rewrite [abs_le] at D ⊢; /-> D : -(↑c / 16777216 * (2049 * 134217728 * un (n + 1))) ≤ … ∧ ↑c / 16777216 * (S (n + 1) - un (n + 1) * ↑(W (n + 1 + 1) % 134217728)) - ↑c / 16777216 * S m ≤ …  ⊢ (long) -/ constructor <;> nlinarith
lemma term_sum (he : e<2^^57) (hT : ∀ k<e%16, T (a+k*1024)<2^^64) :
    |∑ k<n+1, un k*(term1 T e a k-2^^44) - coef (e/2^^29) (e/64%2)*(4*∑ k<e%16, un (k+1)*(T (a+k*1024)-2^^62))| ≤ 65536*un n := by
  obtain ⟨W,E⟩ : ∃ W : ℕ → ℕ, ∀ k, W k = if 2 ≤ k ∧ k<e%16+2 then T (a+(k-2)*1024) else 2^^62 := ⟨_,fun _ => rfl⟩
  have hW (k) : W k<2^^64 := by rw [E]; split_ifs; /-> h✝ : 2 ≤ k ∧ k < e % 16 + 2  ⊢ T (a + (k - 2) * 1024) < 18446744073709551616 -/ exacts [hT _ om!,om!]
  have E2 (k) : W (k+2) = if k<e%16 then T (a+k*1024) else 2^^62 := by simp [E]
  have E3 (k) : term1 T e a k = signed e (piece (e/2^^29) (W k) (W (k+1)) (W (k+2))) := by
    rw [term1, E2, E, show W (k+1) = if 1 ≤ k ∧ k<e%16+1 then T (a+(k-1)*1024) else 2^^62 by grind]
  have P := piece_sum (m:=e%16) (n:=n) (c:=e/2^^29) W hW (fun k _ => by rw [E, if_neg om!]) om!
  --> P : |∑ k ∈ range (n + 1), un k * (↑(piece (e / 536870912) (W k) (W (k + 1)) (W (k + 2))) - 2048 * ↑(e / 536870912)) - ↑(e / 536870912) / 16777216 * ∑ k ∈ range (e % 16), un (k + 1) * (↑(W (k + 2)) - 4611686018427387904)| ≤ 65536 * un n
  have S (k) : (term1 T e a k-2^^44:ℝ) = (if e/64%2=0 then 1 else -1)*(piece (e/2^^29) (W k) (W (k+1)) (W (k+2))-2048*(e/2^^29:ℕ)) := by
    have : piece (e/2^^29) (W k) (W (k+1)) (W (k+2)) ≤ 2^^44 := by
      have := hW (k+2)
      --> this : W (k + 2) < 18446744073709551616
      have : e/2^^29*(W (k+2)/2^^27+W (k+1)%2^^27) ≤ 2^^28*2^^38 := Nat.mul_le_mul om! om!
      unfold piece; /-> ⊢ e / 536870912 * (W (k + 2) / 134217728 + W (k + 1) % 134217728) / 16777216 + e / 536870912 * (W (k + 1) / 134217728 + W k % 134217728) % 16777216 * 8 ≤ 17592186044416 -/ omega
    rewrite [E3, signed]; generalize piece .. = P at this ⊢
    --> P : ℕ;  this : P ≤ 17592186044416
    --> ⊢ ↑(if e / 64 % 2 = 0 then 17592186044416 + P - e / 536870912 * 2048 else 17592186044416 + e / 536870912 * 2048 - P) - 17592186044416 = (if e / 64 % 2 = 0 then 1 else -1) * (↑P - 2048 * ↑(e / 536870912))
    split_ifs <;> rewrite [Nat.cast_sub om!] <;> push_cast <;> ring
  simp only [S, coef, mul_left_comm (un _) (ite ..), ← mul_sum]
  --> ⊢ |(if e / 64 % 2 = 0 then 1 else -1) * ∑ i ∈ range (n + 1), un i * (↑(piece (e / 536870912) (W i) (W (i + 1)) (W (i + 2))) - 2048 * ↑(e / 536870912)) - (if e / 64 % 2 = 0 then ↑(e / 536870912) * 1490116119384765625e-26 else -(↑(e / 536870912) * 1490116119384765625e-26)) * …| ≤ 65536 * un n
  generalize (range (n+1)).sum (M:=ℝ) _ = X at P ⊢
  --> X : ℝ;  P : |X - …| ≤ 65536 * un n  ⊢ |(if e / 64 % 2 = 0 then 1 else -1) * X - …| ≤ 65536 * un n
  so [E2] at P; rewrite [abs_le] at P ⊢; split_ifs <;> constructor <;> linarith
def cv (T : ℕ → ℕ) (q i j : ℕ) := valT T (qcell q (i/32) (j/32)) (place (mode q (i/32) (j/32)) (i%32) (j%32))
lemma Src_eq : SrcT T q i j = cv T q i j := by
  unfold SrcT OutT cv qcell place mode; grind
lemma fit_ok (h : fit a b<2^^64) : fit a b<2^^28 ∧ fit a b+b = a := by unfold fit at *; /-> h : (if b ≤ a ∧ a - b < 268435456 then a - b else 4294967296 * 4294967296) < 18446744073709551616  ⊢ (if b ≤ a ∧ a - b < 268435456 then a - b else 4294967296 * 4294967296) < 268435456 ∧ (if b ≤ a ∧ a - b < 268435456 then a - b else 4294967296 * 4294967296) + b = a -/ split_ifs at * <;> omega
lemma digit_lt (h : digit l m y z<2^^64) : digit l m y z<2^^28 := by unfold digit at *; /-> h : (if l = 0 then fit (y + (z + 67108864) / 134217728 + 67633152) (m * 17592186175488) else fit ((y + 67108864) % 134217728 + (z + 67108864) / 134217728 + 524288) (m * 131072)) < 18446744073709551616  ⊢ (if l = 0 then fit (y + (z + 67108864) / 134217728 + 67633152) (m * 17592186175488) else fit ((y + 67108864) % 134217728 + (z + 67108864) / 134217728 + 524288) (m * 131072)) < 268435456 -/ split_ifs at * <;> exact (fit_ok h).1
lemma digit_sum (y : ℕ → ℕ) (h : ∀ l<n+1, digit l m (y l) (y (l+1))<2^^64) : ∑ l<n+1, un l*(digit l m (y l) (y (l+1))-67633152) =
    ∑ l<n+1+1, un l*(y l-m*2^^44)-un (n+1)*(((y (n+1)+2^^26)%2^^27:ℕ)-2^^26) := by
  have F {a b} (h : fit a b<2^^64) : (fit a b:ℝ) = a-b := eq_sub_of_add_eq (mod_cast (fit_ok h).2)
  have D (l) := cdm (y (l+1)+2^^26) 2^^27
  --> D : ∀ (l : ℕ), ↑(y (l + 1) + 67108864) = ↑134217728 * ↑((y (l + 1) + 67108864) / 134217728) + ↑((y (l + 1) + 67108864) % 134217728)
  push_cast at D
  --> D : ∀ (l : ℕ), ↑(y (l + 1)) + 67108864 = 134217728 * … + …
  induction n with
  | zero =>
    --> h : ∀ l < 0 + 1, digit l m (y l) (y (l + 1)) < 18446744073709551616
    --> ⊢ ∑ l ∈ range (0 + 1), … = ∑ l ∈ range (0 + 1 + 1), … - un (0 + 1) * (↑((y (0 + 1) + 67108864) % 134217728) - 67108864)
    replace h := h 0 om!; rewrite [sum_range_one, s2]; rewrite [digit, if_pos rfl] at h ⊢
    --> h : fit (y 0 + (y (0 + 1) + 67108864) / 134217728 + 67633152) (m * 17592186175488) < 18446744073709551616
    --> ⊢ un 0 * (↑(fit (y 0 + (y (0 + 1) + 67108864) / 134217728 + 67633152) (m * 17592186175488)) - 67633152) = un 0 * (↑(y 0) - ↑m * 17592186044416) + un 1 * (↑(y 1) - ↑m * 17592186044416) - …
    rewrite [F h, un_succ 0]; have := D 0; push_cast at this ⊢; /-> this : ↑(y 1) + 67108864 = 134217728 * ↑((y 1 + 67108864) / 134217728) + ↑((y 1 + 67108864) % 134217728)  ⊢ 134217728 * un 1 * (↑(y 0) + ↑((y 1 + 67108864) / 134217728) + 67633152 - ↑m * 17592186175488 - 67633152) = 134217728 * un 1 * (↑(y 0) - ↑m * 17592186044416) + … - un 1 * (↑((y 1 + 67108864) % 134217728) - 67108864) -/ lcomb -un 1*this
  | succ n ih =>
    --> ih : (∀ l < n + 1, digit l m (y l) (y (l + 1)) < 18446744073709551616) → ∑ l ∈ range (n + 1), un l * (↑(digit l m (y l) (y (l + 1))) - 67633152) = ∑ l ∈ range (n + 1 + 1), un l * (↑(y l) - ↑m * 17592186044416) - un (n + 1) * (↑((y (n + 1) + 67108864) % 134217728) - 67108864)
    --> h : ∀ l < n + 1 + 1, digit l m (y l) (y (l + 1)) < 18446744073709551616
    --> ⊢ ∑ l ∈ range (n + 1 + 1), … = ∑ l ∈ range (n + 1 + 1 + 1), … - un (n + 1 + 1) * (↑((y (n + 1 + 1) + 67108864) % 134217728) - 67108864)
    rewrite [sum_range_succ, ih fun l _ => h l om!, sum_range_succ _ (n+1+1)]
    --> ⊢ ∑ l ∈ range (n + 1 + 1), … - un (n + 1) * (↑((y (n + 1) + 67108864) % 134217728) - 67108864) + un (n + 1) * (↑(digit (n + 1) m (y (n + 1)) (y (n + 1 + 1))) - 67633152) = ∑ x ∈ range (n + 1 + 1), un x * (↑(y x) - ↑m * 17592186044416) + un (n + 1 + 1) * (↑(y (n + 1 + 1)) - ↑m * 17592186044416) - …
    replace h := h (n+1) om!; rewrite [digit, if_neg om!] at h ⊢
    --> h : fit ((y (n + 1) + 67108864) % 134217728 + (y (n + 1 + 1) + 67108864) / 134217728 + 524288) (m * 131072) < 18446744073709551616
    --> ⊢ … + un (n + 1) * (↑(fit ((y (n + 1) + 67108864) % 134217728 + (y (n + 1 + 1) + 67108864) / 134217728 + 524288) (m * 131072)) - 67633152) = …
    rewrite [F h, un_succ (n+1)]; push_cast; /-> ⊢ … - 134217728 * un (n + 1 + 1) * … + 134217728 * un (n + 1 + 1) * (↑((y (n + 1) + 67108864) % 134217728) + ↑((y (n + 1 + 1) + 67108864) / 134217728) + 524288 - ↑m * 131072 - 67633152) = ∑ l ∈ range (n + 1 + 1), un l * (↑(y l) - ↑m * 17592186044416) + … - … -/ lcomb -un (n+1+1)*D (n+1)
lemma place_lt (hr : r<32) (hc : c<32) : place m r c<1024 := by unfold place; /-> ⊢ (if m = 1 ∨ m = 2 ∧ r < c then c * 32 + r else r * 32 + c) < 1024 -/ split_ifs <;> omega
lemma mix_rp (h : okRefs z k a b u = 1) (hp : u*512 ≤ p) (hr : r<32) (hc : c<32) : mix (rp T p) z r c l = mix T z r c l := by
  obtain ⟨h1,h⟩ := ok h
  --> h1 : XT z % 16 ≤ ln k
  --> h : ∀ t < ln k, okRef (if t < XT z % 16 then XT (z + 1 + t) else 0) (qcell (lq k t) a b) (mode (lq k t) a b) (lk k t) u = 1
  unfold mix term2 term1; refine sC fun t ht => ?_
  --> t : ℕ;  ht : t < XT z % 16  ⊢ (long)
  have := ok (h t om!); rewrite [if_pos ht] at this
  --> this : XT (z + 1 + t) % 16 = qcell (lq k t) a b % 16 ∧ XT (z + 1 + t) < 144115188075855872 ∧ (qcell (lq k t) a b % 16 = 0 ∨ XT (z + 1 + t) / 128 % 4194304 = qcell (lq k t) a b / 128 ∧ XT (z + 1 + t) / 16 % 4 = mode (lq k t) a b ∧ XT (z + 1 + t) / 64 % 2 = lk k t % 2 ∧ XT (z + 1 + t) / 536870912 = lk k t / 2 ∧ 16 ≤ qcell (lq k t) a b / 128 ∧ qcell (lq k t) a b / 128 + 2 * (qcell (lq k t) a b % 16) ≤ u)
  --> ⊢ (long)
  generalize XT (z+1+t) = e at this ⊢
  --> e : ℕ
  --> this : e % 16 = qcell (lq k t) a b % 16 ∧ e < 144115188075855872 ∧ (qcell (lq k t) a b % 16 = 0 ∨ e / 128 % 4194304 = qcell (lq k t) a b / 128 ∧ e / 16 % 4 = mode (lq k t) a b ∧ e / 64 % 2 = lk k t % 2 ∧ e / 536870912 = lk k t / 2 ∧ …)
  --> ⊢ (long)
  have := place_lt (m:=e/16%4) hr hc
  --> this : place (e / 16 % 4) r c < 1024  ⊢ (long)
  so [rp_eq]
lemma Lin_refs (h : okRefs z k (i/32) (j/32) u = 1) : LinT T k i j = ∑ t<XT z%16, lc k t*cv T (lq k t) i j := by
  simp only [LinT, Src_eq]; refine sCut _ (ok h).1 fun t ht _ => ?_
  --> t : ℕ;  ht : t < ln k;  x✝ : XT z % 16 ≤ t  ⊢ lc k t * cv T (lq k t) i j = 0
  rw [cv, valT, ← (ok ((ok h).2 t ht)).1, if_neg om!]; /-> ⊢ lc k t * (4 * ∑ l ∈ range (0 % 16), un (l + 1) * (↑(T (qcell (lq k t) (i / 32) (j / 32) / 128 * 512 + place (mode (lq k t) (i / 32) (j / 32)) (i % 32) (j % 32) + l * 1024)) - 4611686018427387904)) = 0 -/ simp
lemma mix_sum (h : okRefs z k (i/32) (j/32) u = 1) (hT : ∀ p<u*512, T p<2^^64) :
    |∑ l<n+1, un l*(mix T z (i%32) (j%32) l - (XT z%16:ℕ)*2^^44)-LinT T k i j| ≤ 2^^20*un n := by
  have this (l : ℕ) : (mix T z (i%32) (j%32) l - (XT z%16:ℕ)*2^^44:ℝ) = ∑ t<XT z%16, (term2 T (XT (z+1+t)) (i%32) (j%32) l - 2^^44:ℝ) := by simp [mix]
  simp only [this, mul_sum]; rewrite [sum_comm, Lin_refs h]
  --> ⊢ |∑ y ∈ range (XT z % 16), ∑ x ∈ range (n + 1), un x * (↑(term2 T (XT (z + 1 + y)) (i % 32) (j % 32) x) - 17592186044416) - ∑ t ∈ range (XT z % 16), lc k t * cv T (lq k t) i j| ≤ 1048576 * un n
  refine (sD (e := fun _ => 65536*un n) fun t ht => ?_).trans ?_
  --> t : ℕ;  ht : t < XT z % 16
  --> ⊢ |∑ x ∈ range (n + 1), un x * (↑(term2 T (XT (z + 1 + t)) (i % 32) (j % 32) x) - 17592186044416) - lc k t * cv T (lq k t) i j| ≤ 65536 * un n
  · obtain ⟨h1,h2,h3⟩ := ok ((ok h).2 t (ht.trans_le (ok h).1)); rewrite [if_pos ht] at h1 h2 h3
    --> h1 : XT (z + 1 + t) % 16 = qcell (lq k t) (i / 32) (j / 32) % 16
    --> h2 : XT (z + 1 + t) < 144115188075855872
    --> h3 : qcell (lq k t) (i / 32) (j / 32) % 16 = 0 ∨ XT (z + 1 + t) / 128 % 4194304 = qcell (lq k t) (i / 32) (j / 32) / 128 ∧ XT (z + 1 + t) / 16 % 4 = mode (lq k t) (i / 32) (j / 32) ∧ XT (z + 1 + t) / 64 % 2 = lk k t % 2 ∧ XT (z + 1 + t) / 536870912 = lk k t / 2 ∧ 16 ≤ qcell (lq k t) (i / 32) (j / 32) / 128 ∧ qcell (lq k t) (i / 32) (j / 32) / 128 + 2 * (qcell (lq k t) (i / 32) (j / 32) % 16) ≤ u
    generalize XT (z+1+t) = e at h1 h2 h3 ⊢
    --> e : ℕ;  h1 : e % 16 = qcell (lq k t) (i / 32) (j / 32) % 16;  h2 : e < 144115188075855872
    --> h3 : … ∨ e / 128 % 4194304 = … ∧ e / 16 % 4 = mode (lq k t) (i / 32) (j / 32) ∧ e / 64 % 2 = lk k t % 2 ∧ e / 536870912 = lk k t / 2 ∧ …
    --> ⊢ |∑ x ∈ range (n + 1), un x * (↑(term2 T e (i % 32) (j % 32) x) - 17592186044416) - lc k t * cv T (lq k t) i j| ≤ 65536 * un n
    have := @place_lt (e/16%4) (j%32) (i%32) om! om!
    --> this : place (e / 16 % 4) (i % 32) (j % 32) < 1024
    unfold term2 cv valT lc
    --> ⊢ |∑ x ∈ range (n + 1), un x * (↑(term1 T e (e / 128 % 4194304 * 512 + place (e / 16 % 4) (i % 32) (j % 32)) x) - 17592186044416) - coef (lk k t / 2) (lk k t % 2) * (4 * ∑ l ∈ range (qcell (lq k t) (i / 32) (j / 32) % 16), un (l + 1) * (↑(T (qcell (lq k t) (i / 32) (j / 32) / 128 * 512 + place (mode (lq k t) (i / 32) (j / 32)) (i % 32) (j % 32) + l * 1024)) - 4611686018427387904))| ≤ 65536 * un n
    refine le_trans (le_of_eq (congrArg _ (congrArg _ ?_))) (term_sum h2 fun k _ => hT _ om!)
    --> ⊢ … = coef (e / 536870912) (e / 64 % 2) * (4 * ∑ k ∈ range (e % 16), un (k + 1) * (↑(T (e / 128 % 4194304 * 512 + place (e / 16 % 4) (i % 32) (j % 32) + k * 1024)) - 4611686018427387904))
    rewrite [h1]; obtain h3|⟨a,b,c,d,-⟩ := h3
    --> h3 : qcell (lq k t) (i / 32) (j / 32) % 16 = 0
    --> ⊢ … = coef (e / 536870912) (e / 64 % 2) * (4 * ∑ k ∈ range (qcell (lq k t) (i / 32) (j / 32) % 16), …)
    · simp only [h3, sum_range_zero, mul_zero]
    --> a : e / 128 % 4194304 = qcell (lq k t) (i / 32) (j / 32) / 128
    --> b : e / 16 % 4 = mode (lq k t) (i / 32) (j / 32);  c : e / 64 % 2 = lk k t % 2
    --> d : e / 536870912 = lk k t / 2
    --> ⊢ … = coef (e / 536870912) (e / 64 % 2) * (4 * ∑ k ∈ range (qcell (lq k t) (i / 32) (j / 32) % 16), …)
    · rw [a,b,c,d]
  --> ⊢ ∑ i ∈ range (XT z % 16), 65536 * un n ≤ 1048576 * un n
  have := (cml (XT z) 16).1
  --> this : ↑(XT z % 16) ≤ ↑16
  rw [sum_const, card_range, nsmul_eq_mul]; push_cast at this; /-> this : ↑(XT z % 16) ≤ 16  ⊢ ↑(XT z % 16) * (65536 * un n) ≤ 1048576 * un n -/ nlinarith [un_pos n]
lemma twoT_eq (F) : twoT T e l r c F = F (term2 T e r c l) (term2 T e r c (l+1)) := by
  unfold twoT term2 term1; dsimp only; generalize _+place .. = a
  --> a : ℕ  ⊢ (long)
  with_reducible congr 3 <;> exact if_ctx_congr om! (fun _ => congrArg T om!) fun _ => rfl
lemma digit0_eq (n) (h : a = n*17592186175488 ∧ b = n*2^^17) : digit0 l a b y z = digit l n y z := by
  rewrite [digit0, digit, ← h.1, ← h.2]; /-> ⊢ fit (if l = 0 then y + (z + 67108864) / 134217728 + 67633152 else (y + 67108864) % 134217728 + (z + 67108864) / 134217728 + 524288) (if l = 0 then a else b) = if l = 0 then fit (y + (z + 67108864) / 134217728 + 67633152) a else fit ((y + 67108864) % 134217728 + (z + 67108864) / 134217728 + 524288) b -/ split_ifs <;> with_reducible rfl
lemma either_eq : either T z l r c = gather T z l r c := by
  unfold either few1 few2 gather gath mix; split_ifs with h h <;> simp only [twoT_eq, digit0_eq (a:=17592186175488) (b:=2^^17) 1 om!, digit0_eq (a:=35184372350976) (b:=2^^18) 2 om!, h, s2, sum_range_one, add_assoc z, Nat.reduceAdd]
lemma Mach.dig (V : Mach t T) (h : okStrip t x (SZ t) = 1) (h1 : okMade t x l z u = 1) (h2 : okRefs ((z+j/32)*16) k a b u = 1)
    (hl : l<8) (hr : r<32) (hj : j/32<x%128) : u ≤ SZ t ∧ gath T ((z+j/32)*16) l r (j%32)<2^^64 ∧ digT T x r j = gath T ((z+j/32)*16) l r (j%32) := by
  obtain ⟨-,-,H,ext,E⟩ := V.word h le_rfl hr (j/2) om!
  --> H : T (Numerics.row x r + j / 2) < 18446744073709551616;  ext : ℕ
  --> E : T (Numerics.row x r + j / 2) = Numerics.word T (Numerics.row x r + j / 2) ext (UD (UB t + (Numerics.row x r + j / 2) / 512)) (x % 128) r (j / 2)
  obtain ⟨m1,m2,m3⟩ := ok h1
  --> m1 : lo x = 0;  m2 : x % 128 = 0 ∨ u ≤ x / 16384
  --> m3 : ∀ k < units x, UD (UB t + (x / 16384 + k)) % 4 = 2 ∧ UD (UB t + (x / 16384 + k)) / 274877906944 = l + 8 * z
  obtain ⟨k,hk,e⟩ := unit_of (x:=x) (q:=j/2) hr om!
  --> h2 : okRefs ((z + j / 32) * 16) k✝ a b u = 1;  hk : k < units x
  --> e : (Numerics.row x r + j / 2) / 512 = x / 16384 + k
  obtain ⟨d1,d2⟩ := e ▸ m3 k hk
  --> d1 : UD (UB t + (Numerics.row x r + j / 2) / 512) % 4 = 2
  --> d2 : UD (UB t + (Numerics.row x r + j / 2) / 512) / 274877906944 = l + 8 * z
  have := ((ok h).resolve_left om!).2.1
  --> this : x / 16384 + units x ≤ SZ t
  generalize UD _ = d at E d1 d2
  --> d : ℕ
  --> E : T (Numerics.row x r + j / 2) = Numerics.word T (Numerics.row x r + j / 2) ext d (x % 128) r (j / 2)
  --> d1 : d % 4 = 2;  d2 : d / 274877906944 = l + 8 * z
  have hp : u*512 ≤ Numerics.row x r+j/2 := om!
  have G (c) (hc : c<32) : gath (rp T (Numerics.row x r+j/2)) ((z+j/32)*16) l r c = gath T ((z+j/32)*16) l r c := by simp only [gath, mix_rp h2 hp hr hc]
  rewrite [Numerics.word, if_neg om!, if_pos om!, if_pos d1, show d/2^^41+j/2/16 = z+j/32 from om!, show d/2^^38%8 = l from om!, either_eq, gather, G _ om!, G _ om!] at E
  --> E : T (Numerics.row x r + j / 2) = chk (gath T ((z + j / 32) * 16) l r (j / 2 % 16 * 2) + gath T ((z + j / 32) * 16) l r (j / 2 % 16 * 2 + 1) * 34359738368)
  rewrite [E] at H; obtain ⟨e,-,H⟩ := chk_ok H
  --> H✝ : chk (gath T ((z + j / 32) * 16) l r (j / 2 % 16 * 2) + gath T ((z + j / 32) * 16) l r (j / 2 % 16 * 2 + 1) * 34359738368) < 18446744073709551616
  --> e : chk (gath T ((z + j / 32) * 16) l r (j / 2 % 16 * 2) + gath T ((z + j / 32) * 16) l r (j / 2 % 16 * 2 + 1) * 34359738368) = gath T ((z + j / 32) * 16) l r (j / 2 % 16 * 2) + gath T ((z + j / 32) * 16) l r (j / 2 % 16 * 2 + 1) * 34359738368
  --> H : gath T ((z + j / 32) * 16) l r (j / 2 % 16 * 2) + gath T ((z + j / 32) * 16) l r (j / 2 % 16 * 2 + 1) * 34359738368 < 9223372036854775808
  refine ⟨om!,?_⟩
  --> ⊢ gath T ((z + j / 32) * 16) l r (j % 32) < 18446744073709551616 ∧ digT T x r j = gath T ((z + j / 32) * 16) l r (j % 32)
  rewrite [digT, hi_eq, m1, if_pos om!, mul_zero, Nat.sub_zero, E, e, field]
  --> ⊢ … ∧ (if j % 2 = 0 then (gath T ((z + j / 32) * 16) l r (j / 2 % 16 * 2) + gath T ((z + j / 32) * 16) l r (j / 2 % 16 * 2 + 1) * 34359738368) % 34359738368 else (gath T ((z + j / 32) * 16) l r (j / 2 % 16 * 2) + gath T ((z + j / 32) * 16) l r (j / 2 % 16 * 2 + 1) * 34359738368) / 34359738368) = …
  have L (c) : gath T ((z+j/32)*16) l r c<2^^64 → gath T ((z+j/32)*16) l r c<2^^28 := by unfold gath; /-> ⊢ digit l (XT ((z + j / 32) * 16) % 16) (mix T ((z + j / 32) * 16) r c l) (mix T ((z + j / 32) * 16) r c (l + 1)) < 18446744073709551616 → digit l (XT ((z + j / 32) * 16) % 16) (mix T ((z + j / 32) * 16) r c l) (mix T ((z + j / 32) * 16) r c (l + 1)) < 268435456 -/ exact digit_lt
  generalize gath T ((z+j/32)*16) l r = g at L H ⊢
  --> g : ℕ → ℕ;  L : ∀ (c : ℕ), g c < 18446744073709551616 → g c < 268435456
  --> H : g (j / 2 % 16 * 2) + g (j / 2 % 16 * 2 + 1) * 34359738368 < 9223372036854775808
  --> ⊢ g (j % 32) < 18446744073709551616 ∧ (if j % 2 = 0 then (g (j / 2 % 16 * 2) + g (j / 2 % 16 * 2 + 1) * 34359738368) % 34359738368 else (g (j / 2 % 16 * 2) + g (j / 2 % 16 * 2 + 1) * 34359738368) / 34359738368) = g (j % 32)
  clear * - L H
  have := L (j/2%16*2) om!
  --> this : g (j / 2 % 16 * 2) < 268435456
  split_ifs
  --> h✝ : j % 2 = 0  ⊢ g (j % 32) < 18446744073709551616 ∧ … = g (j % 32)
  · rewrite [show j%32 = j/2%16*2 from om!]; /-> ⊢ g (j / 2 % 16 * 2) < 18446744073709551616 ∧ … = g (j / 2 % 16 * 2) -/ omega
  --> h✝ : ¬j % 2 = 0  ⊢ g (j % 32) < 18446744073709551616 ∧ … = g (j % 32)
  · rewrite [show j%32 = j/2%16*2+1 from om!]; /-> ⊢ g (j / 2 % 16 * 2 + 1) < 18446744073709551616 ∧ … = g (j / 2 % 16 * 2 + 1) -/ omega
lemma Mach.op (V : Mach t T) (h : okOp t A M N v w = 1) (hi : i<32*M) (hj : j<32*N) :
    |OpT T A i j-LinT T (oL A) i j| ≤ wv (v+i/32)*wv (w+j/32) := by
  obtain ⟨h1,h2,h3⟩ := ok h
  --> h1 : okRows t A M (SZ t) N = 1
  --> h2 : ∀ I < M, ∀ l < 8, okMade t (strip (A + I) l) l (oX (A + I)) (oS A) = 1
  --> h3 : ∀ I < M, ∀ J < N, okTile A I J (ndig (A + I) J) (wv (v + I) * wv (w + J)) = 1
  obtain ⟨t1,t2,t3,t4⟩ := ok (h3 (i/32) om! (j/32) om!)
  --> t1 : ndig (A + i / 32) (j / 32) ≤ 8
  --> t2 : ∀ l < 8, if l < ndig (A + i / 32) (j / 32) then j / 32 < strip (A + i / 32) l % 128 else strip (A + i / 32) l % 128 ≤ j / 32
  --> t3 : okRefs ((oX (A + i / 32) + j / 32) * 16) (oL A) (i / 32) (j / 32) (oS A) = 1
  --> t4 : if ndig (A + i / 32) (j / 32) = 0 then XT ((oX (A + i / 32) + j / 32) * 16) % 16 = 0 else 0.51 * un (ndig (A + i / 32) (j / 32) - 1) ≤ wv (v + i / 32) * wv (w + j / 32)
  generalize ndig .. = n at t1 t2 t4
  --> n : ℕ;  t1 : n ≤ 8
  --> t2 : ∀ l < 8, if l < n then j / 32 < strip (A + i / 32) l % 128 else strip (A + i / 32) l % 128 ≤ j / 32
  --> t4 : if n = 0 then … else 0.51 * un (n - 1) ≤ wv (v + i / 32) * wv (w + j / 32)
  have D (l) (hl : l<n) := V.dig (r:=i%32) (ok h1 (i/32) om! l om!).1 (h2 _ om! l om!) t3 om! om! (by simpa [hl] using t2 l om!)
  --> D : ∀ l < n, oS A ≤ SZ t ∧ gath T ((oX (A + i / 32) + j / 32) * 16) l (i % 32) (j % 32) < 18446744073709551616 ∧ digT T (strip (A + i / 32) l) (i % 32) j = gath T ((oX (A + i / 32) + j / 32) * 16) l (i % 32) (j % 32)
  rewrite [Op_eq 8 (ND_le _) le_rfl, sCut n t1 fun l hl _ => ?_]
  swap
  --> l : ℕ;  hl : l < 8;  x✝ : n ≤ l  ⊢ un l * dg T (strip (A + i / 32) l) (i % 32) j = 0
  · have := t2 l hl; rw [if_neg om!] at this
    --> this : strip (A + i / 32) l % 128 ≤ j / 32
    rw [dg0 (.inr (by rwa [hi_eq, (ok (h2 _ om! l hl)).1, zero_add])), mul_zero]
  --> ⊢ |∑ i_1 ∈ range n, un i_1 * dg T (strip (A + i / 32) i_1) (i % 32) j - LinT T (oL A) i j| ≤ wv (v + i / 32) * wv (w + j / 32)
  obtain _|n := n
  --> t1 : 0 ≤ 8
  --> t2 : ∀ l < 8, if l < 0 then j / 32 < strip (A + i / 32) l % 128 else strip (A + i / 32) l % 128 ≤ j / 32
  --> t4 : if 0 = 0 then … else 0.51 * un (0 - 1) ≤ wv (v + i / 32) * wv (w + j / 32)
  --> D : ∀ l < 0, oS A ≤ SZ t ∧ gath T ((oX (A + i / 32) + j / 32) * 16) l (i % 32) (j % 32) < 18446744073709551616 ∧ digT T (strip (A + i / 32) l) (i % 32) j = gath T ((oX (A + i / 32) + j / 32) * 16) l (i % 32) (j % 32)
  --> ⊢ |∑ i_1 ∈ range 0, … - LinT T (oL A) i j| ≤ wv (v + i / 32) * wv (w + j / 32)
  · rw [if_pos rfl] at t4; /-> t4 : XT ((oX (A + i / 32) + j / 32) * 16) % 16 = 0 -/ simp [Lin_refs t3, t4, wv_pos, le_of_lt]
  --> t1 : n + 1 ≤ 8
  --> t2 : ∀ l < 8, if l < n + 1 then j / 32 < strip (A + i / 32) l % 128 else strip (A + i / 32) l % 128 ≤ j / 32
  --> t4 : if n + 1 = 0 then … else 0.51 * un (n + 1 - 1) ≤ wv (v + i / 32) * wv (w + j / 32)
  --> D : ∀ l < n + 1, …
  --> ⊢ |∑ i_1 ∈ range (n + 1), … - LinT T (oL A) i j| ≤ wv (v + i / 32) * wv (w + j / 32)
  rewrite [if_neg om!, Nat.add_sub_cancel, un_succ] at t4
  --> t4 : 0.51 * (134217728 * un (n + 1)) ≤ wv (v + i / 32) * wv (w + j / 32)
  unfold dg; rewrite [sC fun l hl => by rw [(D l hl).2.2]]
  --> ⊢ |∑ i_1 ∈ range (n + 1), un i_1 * (↑(gath T ((oX (A + i / 32) + j / 32) * 16) i_1 (i % 32) (j % 32)) - 67633152) - LinT T (oL A) i j| ≤ wv (v + i / 32) * wv (w + j / 32)
  unfold gath at D ⊢; rewrite [digit_sum (mix T _ _ _) fun l hl => (D l hl).2.1]
  --> D : ∀ l < n + 1, oS A ≤ SZ t ∧ digit l (XT ((oX (A + i / 32) + j / 32) * 16) % 16) (mix T ((oX (A + i / 32) + j / 32) * 16) (i % 32) (j % 32) l) (mix T ((oX (A + i / 32) + j / 32) * 16) (i % 32) (j % 32) (l + 1)) < 18446744073709551616 ∧ … = digit l (XT ((oX (A + i / 32) + j / 32) * 16) % 16) (mix T ((oX (A + i / 32) + j / 32) * 16) (i % 32) (j % 32) l) (mix T ((oX (A + i / 32) + j / 32) * 16) (i % 32) (j % 32) (l + 1))
  --> ⊢ |∑ l ∈ range (n + 1 + 1), un l * (↑(mix T ((oX (A + i / 32) + j / 32) * 16) (i % 32) (j % 32) l) - ↑(XT ((oX (A + i / 32) + j / 32) * 16) % 16) * 17592186044416) - un (n + 1) * (↑((mix T ((oX (A + i / 32) + j / 32) * 16) (i % 32) (j % 32) (n + 1) + 67108864) % 134217728) - 67108864) - LinT T (oL A) i j| ≤ wv (v + i / 32) * wv (w + j / 32)
  have := (D 0 om!).1
  --> this : oS A ≤ SZ t
  have S := mix_sum (T:=T) (n:=n+1) t3 fun p _ => Nat.lt_succ_of_le (V.le p om!)
  --> S : |∑ l ∈ range (n + 1 + 1), un l * (↑(mix T ((oX (A + i / 32) + j / 32) * 16) (i % 32) (j % 32) l) - ↑(XT ((oX (A + i / 32) + j / 32) * 16) % 16) * 17592186044416) - LinT T (oL A) i j| ≤ 1048576 * un (n + 1)
  generalize mix T _ _ _ (n+1)+2^^26 = y
  --> y : ℕ
  --> ⊢ |… - un (n + 1) * (↑(y % 134217728) - 67108864) - LinT T (oL A) i j| ≤ wv (v + i / 32) * wv (w + j / 32)
  have := cml y 2^^27; push_cast at this
  --> this : ↑(y % 134217728) ≤ 134217728 ∧ 0 ≤ ↑(y % 134217728)
  rewrite [abs_le] at S ⊢; constructor <;> nlinarith [un_pos (n+1)]
def wr (v i : ℕ) := wv (v+i/32)*RW (32*v+i)
lemma RW_ge (i) : (1:ℝ) ≤ RW i := mod_cast Nat.one_le_two_pow
lemma wr_ge (v i) : wv (v+i/32) ≤ wr v i := le_mul_of_one_le_right (wv_pos _).le (RW_ge _)
lemma wr_pos (v i) : 0<wr v i := (wv_pos _).trans_le (wr_ge ..)
lemma l1_ok {J} : ∑ c<32, |OpT T A i (32*J+c)| *RW (32*v+(32*J+c)) ≤ l1T T A i J v := by
  simp only [l1T, sizeT, Nat.cast_sum, mul_sum, OpT]; rw [sum_comm]
  --> ⊢ ∑ c ∈ range 32, |∑ l ∈ range (ND (A + i / 32)), un l * (↑(digT T (strip (A + i / 32) l) (i % 32) (32 * J + c)) - 67633152)| * ↑(RW (32 * v + (32 * J + c))) ≤ ∑ y ∈ range 32, ∑ x ∈ range (ND (A + i / 32)), un x * ↑(dist (digT T (strip (A + i / 32) x) (i % 32) (32 * J + y)) * RW (32 * v + (32 * J + y)))
  refine sL fun c _ => ?_
  --> c : ℕ;  x✝ : c < 32
  --> ⊢ … ≤ ∑ x ∈ range (ND (A + i / 32)), un x * ↑(dist (digT T (strip (A + i / 32) x) (i % 32) (32 * J + c)) * RW (32 * v + (32 * J + c)))
  simp only [Nat.cast_mul,← mul_assoc,← sum_mul]; refine mul_le_mul_of_nonneg_right (sA fun l _ => ?_) pos!
  --> l : ℕ;  x✝ : l < ND (A + i / 32)
  --> ⊢ |…| ≤ un l * ↑(dist (digT T (strip (A + i / 32) l) (i % 32) (32 * J + c)))
  rw [abs_mul, abs_of_pos (un_pos l)]; have := un_pos l; gcongr
  --> this : 0 < un l  ⊢ |… - 67633152| ≤ …
  generalize digT .. = d
  --> d : ℕ  ⊢ |↑d - 67633152| ≤ ↑(dist d)
  have : |(d:ℤ)-67633152| ≤ dist d := by rewrite [abs_le, dist]; /-> ⊢ -↑(d - 67633152 + (67633152 - d)) ≤ ↑d - 67633152 ∧ ↑d - 67633152 ≤ ↑(d - 67633152 + (67633152 - d)) -/ omega
  simpa using (Int.cast_le (R:=ℝ)).2 this
lemma copy_ok (h : copyUT T U A C m = 1) (hi : a+i/32< m) : OpT U (A+a) i j = OpT T (C+a) i j := by
  rewrite [Op_eq 8 (ND_le _) le_rfl, Op_eq 8 (ND_le _) le_rfl, add_assoc, add_assoc]; refine sC fun l hl => congrArg _ ?_
  --> l : ℕ;  hl : l < 8
  --> ⊢ dg U (strip (A + (a + i / 32)) l) (i % 32) j = dg T (strip (C + (a + i / 32)) l) (i % 32) j
  obtain ⟨e,h⟩ := ok (ok h _ hi l hl)
  --> e : strip (A + (a + i / 32)) l % 16384 = strip (C + (a + i / 32)) l % 16384
  --> h : ∀ r < 32, ∀ q < 16 * (strip (A + (a + i / 32)) l % 128), U (row (strip (A + (a + i / 32)) l) r + q) = T (row (strip (C + (a + i / 32)) l) r + q)
  generalize strip (A+_) l = x at e h ⊢; generalize strip (C+_) l = y at e h ⊢
  --> x y : ℕ;  e : x % 16384 = y % 16384
  --> h : ∀ r < 32, ∀ q < 16 * (x % 128), U (row x r + q) = T (row y r + q)
  --> ⊢ dg U x (i % 32) j = dg T y (i % 32) j
  have : lo x = lo y := by unfold lo; /-> ⊢ x / 128 % 128 = y / 128 % 128 -/ omega
  have := hi_eq x; have := hi_eq y
  --> this✝ : Numerics.hi x = lo x + x % 128;  this : Numerics.hi y = lo y + y % 128
  by_cases k : lo x ≤ j/32 ∧ j/32<Numerics.hi x
  --> k : lo x ≤ j / 32 ∧ j / 32 < Numerics.hi x
  · unfold dg digT; /-> ⊢ ↑(if lo x ≤ j / 32 ∧ j / 32 < Numerics.hi x then field (U (row x (i % 32) + (j / 2 - 16 * lo x))) j else 67633152) - 67633152 = ↑(if lo y ≤ j / 32 ∧ j / 32 < Numerics.hi y then field (T (row y (i % 32) + (j / 2 - 16 * lo y))) j else 67633152) - 67633152 -/ rw [if_pos k, if_pos om!, h _ om! _ om!, ‹lo x = _›]
  --> k : ¬(lo x ≤ j / 32 ∧ j / 32 < Numerics.hi x)
  · rw [dg0 om!, dg0 om!]
lemma OpY_eq : OpY = OpT Y := by delta OpY OpT digY digT; rfl
lemma l1Y_eq : l1Y = l1T Y := by delta l1Y l1T sizeY sizeT digY digT; rfl
lemma copyY (h : copyTY T A C m = 1) (hi : a+i/32< m) : OpT T (A+a) i j = OpY (C+a) i j := by
  rw [OpY_eq]; /-> ⊢ OpT T (A + a) i j = OpT Y (C + a) i j -/ exact copy_ok h hi
lemma link_ok (h : link b M K v w = 1) (hi : i<32*M) : ∑ u<2, ∑ k<32*K, |OpY (b+u*M) i k| *wr v k ≤ 7/8*wr w i := by
  refine (sL fun u _ => ?_).trans (ok h i hi)
  --> u : ℕ;  x✝ : u < 2
  --> ⊢ ∑ k ∈ range (32 * K), |OpY (b + u * M) i k| * wr v k ≤ ∑ J ∈ range K, l1Y (b + u * M) i J v * wv (v + J)
  rw [sMul, OpY_eq, l1Y_eq]; so [wr, dv, mul_comm (wv _), ← mul_assoc, ← sum_mul]
  --> ⊢ ∑ i_1 ∈ range K, (∑ i_2 ∈ range 32, |OpT Y (b + u * M) i (32 * i_1 + i_2)| * ↑(RW (32 * v + (32 * i_1 + i_2)))) * wv (v + i_1) ≤ ∑ J ∈ range K, l1T Y (b + u * M) i J v * wv (v + J)
  exact sL fun J _ => mul_le_mul_of_nonneg_right l1_ok (wv_pos _).le
@[simp] lemma Lin0 : LinT T 0 i j = 0 := by simp [LinT, ln]
lemma Lin1 (q) (h : k = 4*q+1) : LinT T k i j = SrcT T q i j := by
  so [LinT, ln, lc, lk, lq, lq0, coef, show k/4 = q from om!]; /-> ⊢ ∑ x ∈ range 1, ↑(134217728 / 2) * 1490116119384765625e-26 * SrcT T q i j = SrcT T q i j -/ norm_num
lemma LinN : LinT T (16*o+1) i j = OutT T o i j := by rw [Lin1 (4*o) om!]; /-> ⊢ SrcT T (4 * o) i j = OutT T o i j -/ simp [SrcT]
lemma LinS : LinT T (16*o+9) i j = if i<j then OutT T o j i else OutT T o i j := by rw [Lin1 (4*o+2) om!]; /-> ⊢ SrcT T (4 * o + 2) i j = if i < j then OutT T o j i else OutT T o i j -/ simp [SrcT, dv]
lemma Lin_tl : LinT T (tl k) i j = LinT T k j i := by
  have S (q i j) : SrcT T (tq q) i j = SrcT T q j i := by
    have : tq q/4 = q/4 := by unfold tq; /-> ⊢ (if q % 4 = 2 then q else if q % 4 = 1 then q - 1 else q / 4 * 4 + 1) / 4 = q / 4 -/ split_ifs <;> omega
    unfold SrcT; rw [this]; unfold tq; /-> ⊢ (if (if q % 4 = 2 then q else if q % 4 = 1 then q - 1 else q / 4 * 4 + 1) % 4 = 1 ∨ (if q % 4 = 2 then q else if q % 4 = 1 then q - 1 else q / 4 * 4 + 1) % 4 = 2 ∧ i < j then OutT T (q / 4) j i else OutT T (q / 4) i j) = if q % 4 = 1 ∨ q % 4 = 2 ∧ j < i then OutT T (q / 4) i j else OutT T (q / 4) j i -/ grind
  obtain ⟨a,b,c⟩ : tl k%2 = k%2 ∧ tl k/4 = k/4 ∧ (tl k/2%2 = 0 ↔ ¬k/2%2 = 0) := by unfold tl; /-> ⊢ (if k / 2 % 2 = 0 then k + 2 else k - 2) % 2 = k % 2 ∧ (if k / 2 % 2 = 0 then k + 2 else k - 2) / 4 = k / 4 ∧ ((if k / 2 % 2 = 0 then k + 2 else k - 2) / 2 % 2 = 0 ↔ ¬k / 2 % 2 = 0) -/ split_ifs <;> omega
  simp only [LinT, ln, lc, lk, lq, lq0, a, b, c]; by_cases h : k/2%2 = 0 <;> simp [h, S]
lemma LinF : LinT T (16*o+3) i j = OutT T o j i := by rw [← LinN, ← Lin_tl, tl, if_neg om!]; /-> ⊢ LinT T (16 * o + 3 - 2) j i = LinT T (16 * o + 1) j i -/ rfl
lemma Out_out (h : jI o ≤ i/32 ∨ jJ o ≤ j/32) : OutT T o i j = 0 := by rw [OutT, cell, if_neg om!]; /-> ⊢ valT T 0 (i % 32 * 32 + j % 32) = 0 -/ simp [valT]
class Static : Prop where h : static = 1
variable [S : Static]
@[simp] lemma Out0 : OutT T 0 i j = 0 := Out_out (by simp [jI, (ok S.h).2.1])
lemma same_ok (T) {co : Vec} {li : ℕ → ℕ}
    (h : ∀ a<n, co a = 0 ∨ ∀ t<ln (li a), lq (li a) t<4 ∨ ∑ b<n, co b*wt (li b) (lq (li a) t) = 0) (i j) : ∑ a<n, co a*LinT T (li a) i j = 0 := by
  obtain ⟨Q,hQ⟩ := ((range n).biUnion fun a => (range (ln (li a))).image (lq (li a))).exists_nat_subset_range
  --> Q : ℕ;  hQ : ((range n).biUnion fun a => image (lq (li a)) (range (ln (li a)))) ⊆ range Q
  trans ∑ q<Q, (∑ a<n, co a*wt (li a) q)*SrcT T q i j
  --> ⊢ ∑ a ∈ range n, co a * LinT T (li a) i j = ∑ q ∈ range Q, (∑ a ∈ range n, co a * wt (li a) q) * SrcT T q i j
  · unfold LinT wt; sout; refine .symm (front1 fun a ha => front1 fun t ht => ?_)
    --> a : ℕ;  ha : a < n;  t : ℕ;  ht : t < ln (li a)
    --> ⊢ ∑ i0 ∈ range Q, (co a * if lq (li a) t = i0 then lc (li a) t else 0) * SrcT T i0 i j = co a * (lc (li a) t * SrcT T (lq (li a) t) i j)
    have : lq (li a) t<Q := mem_range.1 (hQ (by simp; /-> ⊢ ∃ a_1 < n, ∃ a_2 < ln (li a_1), lq (li a_1) a_2 = lq (li a) t -/ exact ⟨a,ha,t,ht,rfl⟩))
    simp [this,mul_assoc]
  --> ⊢ ∑ q ∈ range Q, (∑ a ∈ range n, co a * wt (li a) q) * SrcT T q i j = 0
  refine sZ fun q _ => ?_
  --> q : ℕ;  x✝ : q < Q
  by_cases hq : q<4
  --> hq : q < 4
  · simp [SrcT, Nat.div_eq_of_lt hq]
  --> hq : ¬q < 4
  refine mul_eq_zero_of_left (by_contra fun z => z (sZ fun a ha => ?_)) _
  --> z : ¬∑ a ∈ range n, co a * wt (li a) q = 0;  a : ℕ;  ha : a < n  ⊢ co a * wt (li a) q = 0
  refine mul_eq_zero.2 ((h a ha).imp_right fun h => sZ fun t ht => if_neg ?_)
  --> h : ∀ t < ln (li a), lq (li a) t < 4 ∨ ∑ b ∈ range n, co b * wt (li b) (lq (li a) t) = 0;  t : ℕ
  --> ht : t < ln (li a)  ⊢ ¬lq (li a) t = q
  rintro rfl; /-> x✝ : lq (li a) t < Q;  hq : ¬lq (li a) t < 4;  z : ¬∑ a_1 ∈ range n, co a_1 * wt (li a_1) (lq (li a) t) = 0  ⊢ False -/ exact (h t ht).elim hq z
lemma Mach.half {b' v' w'} (V : Mach t T) (h : okHalf t o b M N K v w w' = 1) (hc : copyTY T b b' (2*M) = 1) (hl : link b' M K v' w' = 1)
    (hi : i<32*M) (hj : j<32*N) (hn : need o i j = 1) (X : Mat) {ε} (h0 : wv (v+j/32) ≤ ε)
    (hX : ∀ u<2, ∀ k<32*K, wv (v+j/32)*wv (w+k/32)+|LinT T (inL o u) j k-X u k| ≤ ε*wr v' k) :
    |OutT T o i j-∑ u<2, ∑ k<32*K, OpY (b'+u*M) i k*X u k| ≤ ε*wr w' i := by
  obtain ⟨h1,hr,h2,h3⟩ := ok h
  --> h1 : okRough t o M N K = 1;  hr : ∀ I < M, ∀ J < N, slack (cell o I J) ≤ wv (v + J) * wv (w' + I) / 8
  --> h2 : s0 o + ns o ≤ 2;  h3 : ∀ s < ns o, jB o s = b + (s0 o + s) * M ∧ okOp t (jA o s) N K v w = 1
  have : ∑ s<ns o, ∑ k<32*K, OpT T (jB o s) i k*OpT T (jA o s) j k = ∑ u<2, ∑ k<32*K, OpY (b'+u*M) i k*if s0 o ≤ u ∧ u< s0 o+ns o then OpT T (jA o (u-s0 o)) j k else 0 := by
    rw [sMid _ _ h2 fun u _ _ => sZ fun _ _ => by rw [if_neg om!, mul_zero]]
    --> ⊢ … = ∑ i_1 ∈ range (ns o), ∑ i_2 ∈ range (32 * K), OpY (b' + (s0 o + i_1) * M) i i_2 * if s0 o ≤ s0 o + i_1 ∧ s0 o + i_1 < s0 o + ns o then OpT T (jA o (s0 o + i_1 - s0 o)) j i_2 else 0
    refine sC fun s hs => sC fun k _ => ?_
    --> s : ℕ;  hs : s < ns o;  k : ℕ;  x✝ : k < 32 * K
    --> ⊢ … = OpY (b' + (s0 o + s) * M) i k * if s0 o ≤ s0 o + s ∧ s0 o + s < s0 o + ns o then OpT T (jA o (s0 o + s - s0 o)) j k else 0
    have : (s0 o+s)*M ≤ 1*M := by gcongr; /-> ⊢ s0 o + s ≤ 1 -/ omega
    rw [if_pos om!, (h3 s hs).1, copyY hc om!, Nat.add_sub_cancel_left]
  have := (wv_pos _).le.trans h0
  --> this : 0 ≤ ε
  refine (nearT (e:=ε*(7/8*wr w' i)) ((V.rough h1 hi hj hn).trans (hr _ om! _ om!)) ?_).trans (by nlinarith only [h0,this,wr_ge w' i,wv_pos (w'+i/32)])
  --> ⊢ |∑ s ∈ range (ns o), ∑ k ∈ range (32 * K), OpT T (jB o s) i k * OpT T (jA o s) j k - …| ≤ ε * (7 / 8 * wr w' i)
  grw [‹Finset.sum .. = _›, ← link_ok hl hi]; simp only [mul_sum]
  --> ⊢ |(∑ u ∈ range 2, ∑ k ∈ range (32 * K), OpY (b' + u * M) i k * if s0 o ≤ u ∧ u < s0 o + ns o then OpT T (jA o (u - s0 o)) j k else 0) - …| ≤ ∑ i_1 ∈ range 2, ∑ i_2 ∈ range (32 * K), ε * (|OpY (b' + i_1 * M) i i_2| * wr v' i_2)
  refine sD fun u hu => sD fun k hk => ?_
  --> u : ℕ;  hu : u < 2;  k : ℕ;  hk : k < 32 * K
  --> ⊢ |(OpY (b' + u * M) i k * …) - OpY (b' + u * M) i k * X u k| ≤ ε * (|OpY (b' + u * M) i k| * wr v' k)
  rw [mul_left_comm ε]; refine nearM _ ((nearT ?_ le_rfl).trans (hX u hu k hk))
  --> ⊢ |(if s0 o ≤ u ∧ u < s0 o + ns o then OpT T (jA o (u - s0 o)) j k else 0) - LinT T (inL o u) j k| ≤ wv (v + j / 32) * wv (w + k / 32)
  unfold inL; split_ifs
  --> h✝ : s0 o ≤ u ∧ u < s0 o + ns o
  --> ⊢ |OpT T (jA o (u - s0 o)) j k - LinT T (oL (jA o (u - s0 o))) j k| ≤ wv (v + j / 32) * wv (w + k / 32)
  · exact V.op (h3 _ om!).2 hj hk
  --> h✝ : ¬(s0 o ≤ u ∧ u < s0 o + ns o)  ⊢ |0 - LinT T 0 j k| ≤ wv (v + j / 32) * wv (w + k / 32)
  · simp [wv_pos, le_of_lt]

end Numerics
end
end

section -- S.Ops

noncomputable section
namespace Numerics
set_option maxHeartbeats 400000
open Finset Gen
open Lean in
run_cmd do
  let n := 11
  for (s,v) in [("N0",n),("N1",n+1),("N2",n-2),("M0",2^n),("M1",2^n/2),("M6",2^n/64)] do
    Elab.Command.elabCommand (← `(macro $(Syntax.mkStrLit s):str : term => pure (Syntax.mkNumLit $(quote (toString v)))))
notation:max "χ " v:max x:max => 32*ch v x
variable {T : ℕ → ℕ} {s t p x i j k l m n a b c e f g q o u v w M N : ℕ}
lemma dl0 (h : a ≠ b) : dl a b = 0 := if_neg h
lemma dl1 (h : a = b) : dl a b = 1 := if_pos h
lemma dlc (h : a = b ↔ i = j) : dl a b = dl i j := by simp only [dl,h]
lemma dl_comm (a b) : dl a b = dl b a := dlc eq_comm
lemma sdl (h : w<n) (f : Vec) : ∑ v<n, dl w v*f v = f w := by simp [dl,h]
lemma Hm0 : Hm 0 v = 0 := by rw [Hm, if_pos rfl]
lemma Hm_eq (w v) : Hm w v = hm w v+dl (w%2) (v%2)*Hm (w/2) (v/2) := by
  rw [Hm]; /-> ⊢ (if w = 0 then 0 else …) = hm w v + dl (w % 2) (v % 2) * Hm (w / 2) (v / 2) -/ split_ifs with h <;> simp [h,hm,dl,Hm0]
lemma Hm_supp (k) (h : w<2^k ∧ 2*2^k ≤ v ∨ v<2^k ∧ 2*2^k ≤ w) : Hm w v = 0 := by
  have Z (w) : Hm w 0 = 0 := by
    induction w using Nat.strong_induction_on with | _ w ih
    --> ih : ∀ m < w, Hm m 0 = 0
    rw [Hm]; split_ifs; rfl; /-> h✝ : ¬w = 0  ⊢ hm w 0 + dl (w % 2) (0 % 2) * Hm (w / 2) (0 / 2) = 0 -/ simp [hm,dl,ih (w/2) om!]
  induction k generalizing w v with
  --> h : w < 2 ^ 0 ∧ 2 * 2 ^ 0 ≤ v ∨ v < 2 ^ 0 ∧ 2 * 2 ^ 0 ≤ w
  | zero => obtain rfl|rfl : w=0 ∨ v=0 := om!; /-> ⊢ Hm 0 v = 0 -/ exacts [Hm0,Z _]
  --> ih : ∀ {v w : ℕ}, w < 2 ^ k ∧ 2 * 2 ^ k ≤ v ∨ v < 2 ^ k ∧ 2 * 2 ^ k ≤ w → Hm w v = 0
  --> h : w < 2 ^ (k + 1) ∧ 2 * 2 ^ (k + 1) ≤ v ∨ v < 2 ^ (k + 1) ∧ 2 * 2 ^ (k + 1) ≤ w
  | succ k ih => have := k.two_pow_pos; rw [Hm_eq, ih om!, hm, dl0 om!]; /-> this : 0 < 2 ^ k  ⊢ 0 * (dl (w % 4) 2 - dl (w % 4) 1) * (dl (v % 4) 1 - dl v 3 / 2) + dl (w % 2) (v % 2) * 0 = 0 -/ simp
lemma Of_supp (h : w<16 ∧ 32 ≤ v ∨ v<32 ∧ 64 ≤ w) : Of f a w v = 0 := by
  obtain _|_ := h <;> so [Of,Om,Hm_supp 4,Hm_supp 5,dl0] <;> simp
lemma Cs_eq (hs : s<2) (h : 4 ≤ w ∨ 4 ≤ v) : Cs s a w v = Of s a w v := by
  have H (w v) (h : 4 ≤ w ∨ 4 ≤ v) : Cm a w v = Om a w v := by
    have : sh w v = 0 := by unfold sh dl; /-> ⊢ (7 / 8 * ((if w = 2 then 1 else 0) - if w = 1 then 1 else 0) * if v = 0 then 1 else 0) = 0 -/ grind
    rw [Cm,Om,this,add_zero]; /-> ⊢ (if a = 0 then dl w v else if a = 1 then dl (w / 2) (v / 2) * pp w * zz v else if a = 2 then dl (w / 2) (v / 2) * up w * zz v else Hm w v / 32) = if a = 0 then dl w v else if a = 1 then dl w v * dl (v % 2) 0 else if a = 2 then dl w (v + 1) * dl (v % 2) 0 else Hm w v / 32 -/ congr 2 <;> simp only [dl,pp,up,zz] <;> grind
  interval_cases s <;> simp [Cs,Of,H w v h,H v w h.symm]
lemma hm_eq (hp : p<2) (hu : u<2) (h : 2 ≤ w ∨ 2 ≤ v) : hm (2*w+p) (2*v+u) = dl u 1*(dl p 0*Om 2 w v-dl p 1*Om 1 w v) := by
  so [hm,Om]
  --> ⊢ dl ((2 * w + p) / 4) ((2 * v + u) / 4) * (dl ((2 * w + p) % 4) 2 - dl ((2 * w + p) % 4) 1) * (dl ((2 * v + u) % 4) 1 - dl (2 * v + u) 3 / 2) = dl u 1 * (dl p 0 * (dl w (v + 1) * dl (v % 2) 0) - dl p 1 * (dl w v * dl (v % 2) 0))
  by_cases k : w/2 = v/2
  --> k : w / 2 = v / 2
  · rcases Nat.mod_two_eq_zero_or_one w with _|_ <;> rcases Nat.mod_two_eq_zero_or_one v with _|_ <;>
      interval_cases p <;> interval_cases u <;> so [dl0,dl1] <;> norm_num
  --> k : ¬w / 2 = v / 2
  · rw [dl0 om!]; unfold dl; /-> ⊢ 0 * ((if (2 * w + p) % 4 = 2 then 1 else 0) - if (2 * w + p) % 4 = 1 then 1 else 0) * ((if (2 * v + u) % 4 = 1 then 1 else 0) - (if 2 * v + u = 3 then 1 else 0) / 2) = (if u = 1 then 1 else 0) * ((if p = 0 then 1 else 0) * ((if w = v + 1 then 1 else 0) * if v % 2 = 0 then 1 else 0) - (if p = 1 then 1 else 0) * ((if w = v then 1 else 0) * if v % 2 = 0 then 1 else 0)) -/ grind
lemma Of_step (hp : p<2) (hu : u<2) (h : 2 ≤ w) : Of f a (2*w+p) (2*v+u) = ∑ g<4, Wf f p a u g*Of f g w v := by
  have H (w v p u) (hp : p<2) (hu : u<2) (h : 2 ≤ w ∨ 2 ≤ v) : Om a (2*w+p) (2*v+u) = ∑ g<4, Wm p a u g*Om g w v := by
    obtain rfl|rfl|rfl|_ : a=0 ∨ a=1 ∨ a=2 ∨ 2<a := om!
    --> ⊢ Om 0 (2 * w + p) (2 * v + u) = ∑ g ∈ range 4, Wm p 0 u g * Om g w v
    all_goals so [s4,Om,Wm,dl0,dl1]
    --> ⊢ dl (2 * w + p) (2 * v + u) = 1 * dl p u * dl w v + 0 * dl p u * (dl w v * dl (v % 2) 0) + 0 * dl p u * (dl w (v + 1) * dl (v % 2) 0) + 0 * dl p u * (Hm w v / 32)
    iterate 3 unfold dl; grind
    --> h✝ : 2 < a
    --> ⊢ Hm (2 * w + p) (2 * v + u) / 32 = (0 * dl p u + dl u 1 * (dl p 0 * 0 - dl p 1 * 0) / 32) * dl w v + (0 * dl p u + dl u 1 * (dl p 0 * 0 - dl p 1 * 1) / 32) * (dl w v * dl (v % 2) 0) + (0 * dl p u + dl u 1 * (dl p 0 * 1 - dl p 1 * 0) / 32) * (dl w (v + 1) * dl (v % 2) 0) + (1 * dl p u + dl u 1 * (dl p 0 * 0 - dl p 1 * 0) / 32) * (Hm w v / 32)
    rw [Hm_eq, hm_eq hp hu h]; so [dv,md,Om]; /-> ⊢ (dl u 1 * (dl p 0 * (dl w (v + 1) * dl (v % 2) 0) - dl p 1 * (dl w v * dl (v % 2) 0)) + dl p u * Hm w v) / 32 = … -/ ring
  unfold Of Wf; split_ifs
  --> h✝ : f = 0  ⊢ Om a (2 * w + p) (2 * v + u) = ∑ i ∈ range 4, Wm p a u i * Om i w v
  · exact H _ _ _ _ hp hu om!
  --> h✝¹ : ¬f = 0;  h✝ : f = 1  ⊢ Om a (2 * v + u) (2 * w + p) = ∑ i ∈ range 4, Wm u a p i * Om i v w
  · exact H _ _ _ _ hu hp om!
  --> h✝¹ : ¬f = 0;  h✝ : ¬f = 1
  --> ⊢ dl a 0 * dl (2 * w + p) (2 * v + u) = ∑ i ∈ range 4, dl a 0 * dl i 0 * dl p u * (dl i 0 * dl w v)
  · rw [s4]; unfold dl; grind
class Len where
  L : ℕ
  h : NS+12 ≤ L
def UU (v x i w : ℕ) : ℝ := if x<NS then ∑ j<χ v (x+1), Bm v x (w%2) i j*UU v (x+1) j (w/2) else dl i w
termination_by NS-x
lemma ch_mod (h : v%2 = w%2) : ch v = ch w := by unfold ch; /-> ⊢ (fun x => CH (v % 2) x) = fun x => CH (w % 2) x -/ rw [h]
lemma Bm_mod (h : v%2 = w%2) : Bm v = Bm w := by unfold Bm ch; /-> ⊢ (fun x u i j => OpY (SB (v % 2) x + u * CH (v % 2) x) i j) = fun x u i j => OpY (SB (w % 2) x + u * CH (w % 2) x) i j -/ rw [h]
lemma UU_mod (h : v%2 = w%2) : UU v = UU w := by
  ext x i k; fun_induction UU v x i k with
  --> x i k : ℕ;  hx : x < NS
  --> ih : ∀ (i : Fin (32 * ch v (x + 1))), UU v (x + 1) (↑i) (k / 2) = UU w (x + 1) (↑i) (k / 2)
  --> ⊢ ∑ j ∈ range (32 * ch v (x + 1)), Bm v x (k % 2) i j * UU v (x + 1) j (k / 2) = UU w x i k
  | case1 x i k hx ih => rw [UU, if_pos hx]; rw [← ch_mod h, Bm_mod h]; /-> ⊢ ∑ j ∈ range (32 * ch v (x + 1)), Bm w x (k % 2) i j * UU v (x + 1) j (k / 2) = ∑ j ∈ range (32 * ch v (x + 1)), Bm w x (k % 2) i j * UU w (x + 1) j (k / 2) -/ exact sC fun j hj => by rw [ih ⟨j,hj⟩]
  --> x i k : ℕ;  hx : ¬x < NS  ⊢ dl i k = UU w x i k
  | case2 x i k hx => rw [UU, if_neg hx]
lemma UU_step (hx : x<NS) (hu : u<2) : UU v x i (2*w+u) = ∑ j<χ v (x+1), Bm v x u i j*UU v (x+1) j w := by rw [UU, if_pos hx, dv hu, md hu]
lemma UU_top : UU v NS i w = dl i w := by rw [UU, if_neg om!]
def BB (v x : ℕ) (X : Mat) (i : ℕ) := ∑ u<2, ∑ k<χ v (x+1), Bm v x u i k*X u k
def sandw (v w x : ℕ) (K : ℕ → ℕ → Mat) (i j : ℕ) := BB v x (fun u k => BB w x (fun e l => K u e k l) j) i
def mx (c x p w : ℕ) := mw c (x+1) w+nu c x p w
lemma mx0 (hp : p<2) (h : w<2) : mx c x p w = 0 := by so [mx,mw,nu,add_zero]
lemma mw_step (hp : p<2) : mw c x (2*w+p) = ms c x p*mx c x p w := by
  rw [mw,mx,nu,mt]
  --> ⊢ (if 2 * w + p < 4 then 0 else ms c x ((2 * w + p) % 2) * if 2 * w + p < 32 then |TAB c (min x 11) (2 * w + p)| else mt c (x + 1) ((2 * w + p) / 2)) = ms c x p * (mw c (x + 1) w + if p = 2 then mw c x w else if 2 ≤ w ∧ w < 16 then |TAB c (min x 11) (2 * w + p)| - mw c (x + 1) w else 0)
  obtain _|_|_ : w<2 ∨ 2 ≤ w ∧ w<16 ∨ 16 ≤ w := om!
  all_goals so [mw,dv,md]; ring
lemma ms_min : ms c (min x N0) = ms c x := by unfold ms; /-> ⊢ (fun p => |MS c (min (min x 11) 11) p|) = fun p => |MS c (min x 11) p| -/ simp
lemma mt_min (h : min x N0 = min k N0) : mt c x w = mt c k w := by
  induction w using Nat.strong_induction_on generalizing x k with | _ w ih
  --> ih : ∀ m < w, ∀ {x k : ℕ}, min x 11 = min k 11 → mt c x m = mt c k m
  rw [mt, mt.eq_1 c k, ms, ms, h]; split_ifs; rfl; /-> h✝ : ¬w < 32  ⊢ |MS c (min k 11) (w % 2)| * mt c (x + 1) (w / 2) = |MS c (min k 11) (w % 2)| * mt c (k + 1) (w / 2) -/ rw [ih _ om! (k:=k+1) om!]
lemma Nm_min : Nm c (min x N0) = Nm c x := by
  unfold Nm nu mw; simp only [mt_min (x:=min x N0) (k:=x) om!, mt_min (x:=min x N0+1) (k:=x+1) om!, min_assoc, min_self]
variable [S : Static]
lemma chains : okChains = 1 := (ok S.h).2.2.2.2.1
lemma NS_gt : N0<NS := (ok chains).1
lemma idok (v) (hx : x<NS) : okId v (x+1) = 1 := by
  have := (ok chains).2.2 (v%2) om! x hx
  --> this : okId (v % 2) (x + 1) = 1
  rwa [okId, ch_mod (w:=v) om!, Bm_mod (w:=v) om!] at this
lemma ch_top : ch v NS = 1 := by
  have := NS_gt; have := (ok (idok (x:=NS-1) v om!)).2
  --> this✝ : 11 < NS
  --> this : if NS - 1 + 1 = NS then ch v (NS - 1 + 1) = 1 else ∀ u < 2, ∀ i < 32 * ch v (NS - 1 + 1), ∀ j < 16 * idn (NS - 1 + 1), Bm v (NS - 1 + 1) u i j = dl i (2 * j + u)
  rwa [if_pos om!, Nat.sub_add_cancel om!] at this
lemma UU_id {x i w} (hx : x<NS) (hi : i<χ v (x+1)) (hw : w<32*idn (x+1)) : UU v (x+1) i w = dl i w := by
  rw [UU]; split_ifs with h; swap; /-> h : ¬x + 1 < NS  ⊢ dl i w = dl i w -/ rfl
  --> h : x + 1 < NS
  --> ⊢ ∑ j ∈ range (32 * ch v (x + 1 + 1)), Bm v (x + 1) (w % 2) i j * UU v (x + 1 + 1) j (w / 2) = dl i w
  have A := (ok (idok v hx)).2; rw [if_neg om!] at A
  --> A : ∀ u < 2, ∀ i < 32 * ch v (x + 1), ∀ j < 16 * idn (x + 1), Bm v (x + 1) u i j = dl i (2 * j + u)
  have := (ok (idok v h)).1
  --> this : idn (x + 1 + 1) ≤ ch v (x + 1 + 1)
  have : idn (x+1) ≤ 2*idn (x+1+1) := by unfold idn; /-> ⊢ (if x + 1 = 1 then 4 else if x + 1 = 2 then 2 else 1) ≤ 2 * if x + 1 + 1 = 1 then 4 else if x + 1 + 1 = 2 then 2 else 1 -/ grind
  rw [sC fun j hj => by rw [UU_id h hj om!, mul_comm, dl_comm], sdl om!, A _ om! _ hi _ om!, Nat.div_add_mod]
termination_by NS-x
lemma UU_low (hx : x<NS) (hw : w<64*idn (x+1)) : UU v x i w = Bm v x (w%2) i (w/2) := by
  have := (ok (idok v hx)).1
  --> this : idn (x + 1) ≤ ch v (x + 1)
  rw [UU, if_pos hx, sC fun j hj => by rw [UU_id hx hj om!, mul_comm, dl_comm], sdl om!]
variable [Len]
def bx (x : ℕ) := 2^(Len.L-x)
lemma bx_step (h : x<NS) : bx x = 2*bx (x+1) := by have := Len.h; rw [bx,bx,← pow_succ']; congr 1; /-> this : NS + 12 ≤ Len.L  ⊢ Len.L - x = Len.L - (x + 1) + 1 -/ omega
lemma bx_ge (h : x ≤ NS) : 4096 ≤ bx x := have := Len.h; Nat.pow_le_pow_right (n:=2) (i:=12) om! om!
def OU (f a v x i w : ℕ) := ap (bx x) (Of f a) (UU v x i) w
lemma OU_step (hx : x<NS) (hp : p<2) (h : 2 ≤ w) : OU f a v x i (2*w+p) = BB v x (fun u k => ∑ g<4, Wf f p a u g*OU f g v (x+1) k w) i := by
  rw [OU, ap, bx_step hx, sMul]; so [Of_step,UU_step,BB,OU,ap]; /-> ⊢ ∑ i_1 ∈ range (bx (x + 1)), ∑ i_2 ∈ range 2, (∑ g ∈ range 4, Wf f p a i_2 g * Of f g w i_1) * ∑ j ∈ range (32 * ch v (x + 1)), Bm v x i_2 i j * UU v (x + 1) j i_1 = ∑ u ∈ range 2, ∑ k ∈ range (32 * ch v (x + 1)), Bm v x u i k * ∑ g ∈ range 4, Wf f p a u g * ∑ v_1 ∈ range (bx (x + 1)), Of f g w v_1 * UU v (x + 1) k v_1 -/ sring
lemma OU_low (hx : x<NS) (hi : i<χ v (x+1)) (h : w<16 ∨ x+1 = NS) : OU f a v (x+1) i w = Of f a w i := by
  have := bx_ge (x:=x+1) hx; have : 0< idn (x+1) := by unfold idn; /-> this : 4096 ≤ bx (x + 1)  ⊢ 0 < if x + 1 = 1 then 4 else if x + 1 = 2 then 2 else 1 -/ grind
  trans ∑ k<bx (x+1), Of f a w k*dl i k
  --> ⊢ OU f a v (x + 1) i w = ∑ k ∈ range (bx (x + 1)), Of f a w k * dl i k
  · refine sC fun k _ => ?_
    --> k : ℕ;  x✝ : k < bx (x + 1)  ⊢ Of f a w k * UU v (x + 1) i k = Of f a w k * dl i k
    obtain h|h|h : k<32 ∨ w<16 ∧ 32 ≤ k ∨ x+1 = NS := om!
    exacts [by rw [UU_id hx hi om!], by so [Of_supp,zero_mul], by rw [h,UU_top]]
  --> ⊢ ∑ k ∈ range (bx (x + 1)), Of f a w k * dl i k = Of f a w i
  simp [dl]; refine fun _ => (Of_supp ?_).symm
  --> x✝ : bx (x + 1) ≤ i  ⊢ w < 16 ∧ 32 ≤ i ∨ i < 32 ∧ 64 ≤ w
  obtain h|h := h; omega; rw [h,ch_top] at hi; /-> hi : i < 32 * 1;  h : x + 1 = NS -/ omega
def Gram (c x : ℕ) (m : Vec) (g i j : ℕ) := ∑ w<bx x, m w*OU (fL c) (g/4%4) (vL c) x i w*OU (fR c) (g%4) (c%4) x j w
lemma Gram_nu (hx : x<NS) (hi : i<χ (vL c) (x+1)) (hj : j<χ (c%4) (x+1)) (ha : a<32) :
    Gram c (x+1) (mx c x (a/16)) a i j = Gram c (x+1) (mw c (x+1)) (a%16) i j+Nm c x a i j := by
  have := bx_ge (x:=x+1) hx
  --> this : 4096 ≤ bx (x + 1)
  so [Gram,mx,Nm,add_mul,sum_add_distrib, show a%16/4%4 = a/4%4 from om!, show a%16%4 = a%4 from om!, add_right_inj]
  --> ⊢ ∑ x_1 ∈ range (bx (x + 1)), nu c x (a / 16) x_1 * OU (fL c) (a / 4 % 4) (vL c) (x + 1) i x_1 * OU (fR c) (a % 4) (c % 4) (x + 1) j x_1 = ∑ i_1 ∈ range 16, nu c x (a / 16) i_1 * Of (fL c) (a / 4 % 4) i_1 i * Of (fR c) (a % 4) i_1 j
  rw [sCut 16 om! fun w _ _ => by so [nu,zero_mul]]; /-> ⊢ ∑ i_1 ∈ range 16, nu c x (a / 16) i_1 * OU (fL c) (a / 4 % 4) (vL c) (x + 1) i i_1 * OU (fR c) (a % 4) (c % 4) (x + 1) j i_1 = … -/ so [OU_low]
lemma Gram_top (hi : i<χ (vL c) NS) (hj : j<χ (c%4) NS) (hg : g<16) : Gram c NS (mw c NS) g i j = Nm c NS (32+g) i j := by
  have := bx_ge le_rfl; have := NS_gt; obtain ⟨x,e⟩ : ∃ x, NS = x+1 := ⟨NS-1,om!⟩
  --> this✝ : 4096 ≤ bx NS;  this : 11 < NS
  have : i<32 := by rwa [ch_top] at hi
  so [Gram,Nm,nu, show (32+g)/4%4 = g/4%4 from om!, show (32+g)%4 = g%4 from om!]
  --> ⊢ ∑ w ∈ range (bx NS), mw c NS w * OU (fL c) (g / 4 % 4) (vL c) NS i w * OU (fR c) (g % 4) (c % 4) NS j w = ∑ i_1 ∈ range 64, mw c NS i_1 * Of (fL c) (g / 4 % 4) i_1 i * Of (fR c) (g % 4) i_1 j
  rw [sC fun _ _ => by rw [e, OU_low om! (e ▸ hi) om!, OU_low om! (e ▸ hj) om!, ← e]]
  --> ⊢ ∑ i_1 ∈ range (bx NS), … = ∑ i_1 ∈ range 64, mw c NS i_1 * Of (fL c) (g / 4 % 4) i_1 i * Of (fR c) (g % 4) i_1 j
  exact sCut 64 om! fun w _ _ => by so [Of_supp,mul_zero,zero_mul]
lemma Gram_step (hx : x<NS) (hg : g<16) : Gram c x (mw c x) g =
    sandw (vL c) (c%4) x fun u e k l => ∑ a<32, Cf c (min x N0) g u e a*Gram c (x+1) (mx c x (a/16)) a k l := by
  ext i j
  --> i j : ℕ  ⊢ Gram c x (mw c x) g i j = sandw (vL c) (c % 4) x (fun u e k l => …) i j
  have H (F : ℕ → Mat) : ∑ a<32, F (a/16) (a/4%4) (a%4) = ∑ p<2, ∑ a<4, ∑ b<4, F p a b := by
    simp [sum_range_succ,add_assoc]
  simp only [Gram,Cf,ms_min,Nat.mod_eq_of_lt (om! : g/4<4)]
  --> ⊢ ∑ i_1 ∈ range (bx x), mw c x i_1 * OU (fL c) (g / 4) (vL c) x i i_1 * OU (fR c) (g % 4) (c % 4) x j i_1 = sandw (vL c) (c % 4) x (fun u e k l => ∑ a ∈ range 32, ms c x (a / 16) * Wf (fL c) (a / 16) (g / 4) u (a / 4 % 4) * Wf (fR c) (a / 16) (g % 4) e (a % 4) * ∑ w ∈ range (bx (x + 1)), mx c x (a / 16) w * OU (fL c) (a / 4 % 4) (vL c) (x + 1) k w * OU (fR c) (a % 4) (c % 4) (x + 1) l w) i j
  simp only [fun u e k l => H fun p a b => ms c x p*Wf (fL c) p (g/4) u a*Wf (fR c) p (g%4) e b*∑ w<bx (x+1), mx c x p w*OU (fL c) a (vL c) (x+1) k w*OU (fR c) b (c%4) (x+1) l w]
  --> ⊢ … = sandw (vL c) (c % 4) x (fun u e k l => ∑ p ∈ range 2, ∑ a ∈ range 4, ∑ b ∈ range 4, ms c x p * Wf (fL c) p (g / 4) u a * Wf (fR c) p (g % 4) e b * ∑ w ∈ range (bx (x + 1)), mx c x p w * OU (fL c) a (vL c) (x + 1) k w * OU (fR c) b (c % 4) (x + 1) l w) i j
  have K {p w} {a b a' b' : ℝ} (hp : p<2) (h : 2 ≤ w → a = a') (k : 2 ≤ w → b = b') : mw c x (2*w+p)*a*b = ms c x p*mx c x p w*a'*b' := by
    rw [mw_step hp]; obtain z|z := lt_or_ge w 2; simp [mx0 hp z]; /-> z : 2 ≤ w  ⊢ ms c x p * mx c x p w * a * b = ms c x p * mx c x p w * a' * b' -/ rw [h z,k z]
  rw [bx_step hx, sMul, sC fun w _ => sC fun p hp => K hp (OU_step hx hp) (OU_step hx hp)]
  --> ⊢ ∑ i_1 ∈ range (bx (x + 1)), ∑ i_2 ∈ range 2, ms c x i_2 * mx c x i_2 i_1 * BB (vL c) x (fun u k => ∑ g_1 ∈ range 4, Wf (fL c) i_2 (g / 4) u g_1 * OU (fL c) g_1 (vL c) (x + 1) k i_1) i * BB (c % 4) x (fun u k => ∑ g_1 ∈ range 4, Wf (fR c) i_2 (g % 4) u g_1 * OU (fR c) g_1 (c % 4) (x + 1) k i_1) j = …
  unfold sandw BB; sring

end Numerics
end
end

section -- S.Chain

noncomputable section
namespace Numerics
set_option maxHeartbeats 400000
open Finset Gen
variable {T : ℕ → ℕ} {s t p x i j k l m n a b c e f g q o u v w M N : ℕ} {y z : Vec} {A B : Mat}
structure Run (t : ℕ) (T : ℕ → ℕ) : Prop extends Mach t T where
  ok : okRun T t = 1
def At (t v x : ℕ) := v<8 ∧ pg v = t ∧ x0 v ≤ x
lemma At.succ (h : At t v x) : At t v (x+1) := ⟨h.1,h.2.1,h.2.2.step⟩
lemma at2 (hc : c<7) (ht : pg c = t) (hx : x0 c ≤ x) : At t (vA c g) x ∧ At t (vB c g) x := by
  unfold vA vB; /-> ⊢ At t (if c = 6 then 7 else if g / 4 % 4 = 3 ∧ c < 6 then c % 4 else c) x ∧ At t (if g % 4 = 3 ∧ c < 6 then c % 4 else c) x -/ split_ifs <;> interval_cases c <;> first | omega | exact ⟨⟨by decide,ht,hx⟩,by decide,ht,hx⟩
lemma vmod (c g) : vL c%2 = vA c g%2 ∧ c%4%2 = vB c g%2 := by unfold vL vA vB; /-> ⊢ (if c = 6 then 3 else c % 4) % 2 = (if c = 6 then 7 else if g / 4 % 4 = 3 ∧ c < 6 then c % 4 else c) % 2 ∧ c % 4 % 2 = (if g % 4 = 3 ∧ c < 6 then c % 4 else c) % 2 -/ grind
abbrev wO (v x i : ℕ) := wr (WO v x) i
def Bt (v x : ℕ) (y : Vec) (u k : ℕ) := ∑ i<χ v x, y i*Bm v x u i k
def A1 (v x : ℕ) (y : Vec) := ∑ i<χ v x, |y i| *wO v x i
def VQ (T : ℕ → ℕ) (v x : ℕ) (y : Vec) := bil (χ v x) (χ v x) (fun i j => LinT T (EL v x 0) i j+LinT T (16*DJ v x+9) i j) y y
def EN (T : ℕ → ℕ) (c x a i j : ℕ) := LinT T (EL c (x+1) (a%16)) i j+LinT T (nL c x a) i j+dk c (a%16)*LinT T (dL c (x+1) (a%16)) i j
lemma Bt_mod (h : v%2 = w%2) : Bt v = Bt w := by unfold Bt; /-> ⊢ (fun x y u k => ∑ i ∈ range (32 * ch v x), y i * Bm v x u i k) = fun x y u k => ∑ i ∈ range (32 * ch w x), y i * Bm w x u i k -/ rw [ch_mod h,Bm_mod h]
lemma ids (h : s<2) : vL (4+s) = s ∧ (4+s)%4 = s ∧ fL (4+s) = s ∧ fR (4+s) = s := by interval_cases s <;> decide
lemma at6 (h : s<2) (k : v%4=s ∧ v<6 ∧ 6 ≤ x := by omega) : At s v x := by unfold At pg x0; /-> ⊢ v < 8 ∧ (if v / 2 = 1 then 5 else min (v % 4) 2) = s ∧ (if v % 4 < 2 then 6 else 0) ≤ x -/ grind
lemma Cf_sum (h : s<2) (F : Vec) : ∑ k<32, Cf (4+s) (min x N0) g u e k*F (k%16) = ∑ p<2, ∑ a<4, ∑ b<4, ms (4+s) x p*Wf s p (g/4) u a*Wf s p (g%4) e b*F (4*a+b) := by
  simp [sum_range_succ,add_assoc,Cf,ids h,ms_min]
lemma bil_add : bil M N (fun i j => A i j+B i j) y z = bil M N A y z+bil M N B y z := by unfold bil; /-> ⊢ ∑ i ∈ range M, ∑ j ∈ range N, y i * (fun i j => A i j + B i j) i j * z j = ∑ i ∈ range M, ∑ j ∈ range N, y i * A i j * z j + ∑ i ∈ range M, ∑ j ∈ range N, y i * B i j * z j -/ sring
lemma bil_lin {c : ℝ} : bil M N A (fun i => c*y i) z = c*bil M N A y z := by unfold bil; /-> ⊢ ∑ i ∈ range M, ∑ j ∈ range N, (fun i => c * y i) i * A i j * z j = c * ∑ i ∈ range M, ∑ j ∈ range N, y i * A i j * z j -/ sring
lemma bil_lin2 {c : ℝ} : bil M N A y (fun i => c*z i) = c*bil M N A y z := by unfold bil; /-> ⊢ ∑ i ∈ range M, ∑ j ∈ range N, y i * A i j * (fun i => c * z i) j = c * ∑ i ∈ range M, ∑ j ∈ range N, y i * A i j * z j -/ sring
lemma bil_lin3 {v : Vec} : bil M N A (fun i => y i+v i) z = bil M N A y z+bil M N A v z ∧ bil M N A z (fun i => y i+v i) = bil M N A z y+bil M N A z v := by unfold bil; /-> ⊢ ∑ i ∈ range M, ∑ j ∈ range N, (fun i => y i + v i) i * A i j * z j = ∑ i ∈ range M, ∑ j ∈ range N, y i * A i j * z j + ∑ i ∈ range M, ∑ j ∈ range N, v i * A i j * z j ∧ ∑ i ∈ range M, ∑ j ∈ range N, z i * A i j * (fun i => y i + v i) j = ∑ i ∈ range M, ∑ j ∈ range N, z i * A i j * y j + ∑ i ∈ range M, ∑ j ∈ range N, z i * A i j * v j -/ constructor <;> sring
lemma bil_mix {Y : ℕ → Mat} {C : Mat} : bil M N A (fun i => ∑ a<4, ∑ u<2, B a u*Y a u i) (fun i => ∑ a<4, ∑ u<2, C a u*Y a u i) =
    ∑ a<4, ∑ b<4, ∑ u<2, ∑ e<2, B a u*C b e*bil M N A (Y a u) (Y b e) := by unfold bil; /-> ⊢ ∑ i ∈ range M, ∑ j ∈ range N, … i * A i j * (fun i => …) j = ∑ a ∈ range 4, ∑ b ∈ range 4, ∑ u ∈ range 2, ∑ e ∈ range 2, B a u * C b e * ∑ i ∈ range M, ∑ j ∈ range N, Y a u i * A i j * Y b e j -/ sring
lemma bil_congr (h : ∀ i<M, ∀ j<N, A i j = B i j) : bil M N A y z = bil M N B y z := by so [bil,h]
lemma bil_near {c : ℝ} (y z) (h : ∀ i<χ v x, ∀ j<χ w k, |A i j-B i j| ≤ c*(wO v x i*wO w k j)) :
    |bil (χ v x) (χ w k) A y z-bil (χ v x) (χ w k) B y z| ≤ c*A1 v x y*A1 w k z := by
  refine (sD fun i hi => sD fun j hj => le_trans (le_of_eq (by ring_nf)) (nearM (y i*z j) (h i hi j hj))).trans_eq ?_
  --> ⊢ ∑ i ∈ range (32 * ch v x), ∑ i_1 ∈ range (32 * ch w k), |y i * z i_1| * (c * (wO v x i * wO w k i_1)) = c * A1 v x y * A1 w k z
  simp only [A1,abs_mul]; /-> ⊢ ∑ i ∈ range (32 * ch v x), ∑ i_1 ∈ range (32 * ch w k), |y i| * |z i_1| * (c * (wO v x i * wO w k i_1)) = (c * ∑ i ∈ range (32 * ch v x), |y i| * wO v x i) * ∑ i ∈ range (32 * ch w k), |z i| * wO w k i -/ sring
lemma bil_sandw (C : ℕ → Mat) (K : ℕ → Mat) : bil (χ v x) (χ w x) (sandw v w x fun u e k l => ∑ a<n, C u e a*K a k l) y z =
    ∑ u<2, ∑ e<2, ∑ a<n, C u e a*bil (χ v (x+1)) (χ w (x+1)) (K a) (Bt v x y u) (Bt w x z e) := by
  unfold bil sandw BB Bt; sring
lemma ms_nn (c x p) : 0 ≤ ms c x p := abs_nonneg _
lemma cc_ge (c x g) : 1 ≤ cc c x g := le_max_left ..
lemma cc_le (c x g) : cc c x g ≤ 2 := by simp [cc]
lemma need0 (h : o%16 = 0 ∨ o%16 = 1 ∧ j ≤ i) : need o i j = 1 := by unfold need; /-> ⊢ (if o % 16 = 0 ∨ if o % 16 = 1 then j ≤ i else i / (o % 16 - 1) = j / (o % 16 - 1) then 1 else 0) = 1 -/ grind
variable [S : Static]
lemma site (hc : c<8) (h : x0 c ≤ x) (hx : x ≤ NS) : okSite c x = 1 := ((ok chains).2.1 c hc x om!).resolve_left om!
lemma At.V (h : At t v x) (hx : x ≤ NS) : okV v x = 1 := (ok (site h.1 h.2.2 hx)).1
lemma At.W (h : At t v x) (hx : x<NS) : link (SB (v%2) x) (ch v x) (ch v (x+1)) (WI v x) (WO v x) = 1 := (ok (h.V hx.le)).2.resolve_left hx.ne
variable (R : Run t T)
include R
lemma side (A : At t v x) (hx : x<NS) (h : okSide v x o N w = 1) (hi : i<χ v x) (hj : j<32*N) (hn : need o i j = 1) (X : Mat) (ε) (h0 : 0 ≤ ε)
    (hX : ∀ u<2, ∀ k<χ v (x+1), |LinT T (inL o u) j k-X u k| ≤ ε*wv (WI v x+k/32)) : |OutT T o i j-BB v x X i| ≤ (wv (w+j/32)+ε)*wO v x i :=
  R.half (A.2.1 ▸ ok h) (((ok (ok R.ok).2.1 v A.1 x hx).resolve_left (· A.2.1)).resolve_left A.2.2.not_gt) (A.W hx) hi hj hn X
    lin! fun u hu k hk => by nlinarith only [hX u hu k hk, h0, wv_pos (w+j/32), wr_ge (WI v x) k]
lemma sand (A : At t v x) (B : At t w x) (hx : x<NS) (h : okSand v w x o = 1) (hi : i<χ v x) (hj : j<χ w x) (hn : need o i j = 1) :
    |OutT T o i j-sandw v w x (fun u e => LinT T (kL o u e)) i j| ≤ 2*(wO v x i*wO w x j) := by
  refine (side R A hx (ok h).1 hi hj hn _ (wO w x j) (wr_pos ..).le fun u hu k hk => ?_).trans (by nlinarith only [wr_ge (WO w x) j, wr_pos (WO v x) i])
  --> u : ℕ;  hu : u < 2;  k : ℕ;  hk : k < 32 * ch v (x + 1)
  --> ⊢ |LinT T (inL o u) j k - BB w x (fun e l => (fun u e => LinT T (kL o u e)) u e k l) j| ≤ wO w x j * wv (WI v x + k / 32)
  obtain h|⟨e,h⟩ := (ok h).2 u hu
  --> h : inL o u = 0
  · simp [h,kL,BB,wv_pos,wr_pos,le_of_lt]
  --> e : inL o u % 256 = 1;  h : okSide w x (inL o u / 16) (ch v (x + 1)) (WI v x) = 1
  so [kL]; nth_rw 1 [show inL o u = 16*(inL o u/16)+1 from om!, LinN]
  --> ⊢ |OutT T (inL o u / 16) j k - BB w x (fun e l => LinT T (inL (inL o u / 16) e) k l) j| ≤ wO w x j * wv (WI v x + k / 32)
  exact (side R B hx h hj hk (need0 om!) _ 0 le_rfl (by simp)).trans_eq (by ring)
lemma outq (A : At t v x) (B : At t w x) (hx : x<NS) (h : okOut v w x q = 1) (hi : i<χ v x) (hj : j<χ w x) :
    |SrcT T q i j-sandw v w x (fun u e => LinT T (kT q (min (j-i) 1) u e)) i j| ≤ 2*(wO v x i*wO w x j) := by
  replace h := ok h
  --> h : if q % 64 = 1 then okSand w v x (q / 4) = 1 else okSand v w x (q / 4) = 1 ∧ (q % 64 = 0 ∨ v = w ∧ q % 64 = 6)
  have : q%64<2 ∨ q%64=6 := by grind
  by_cases z : q%4 = 1 ∨ q%4 = 2 ∧ i<j <;> so [SrcT,kT]
  --> z : q % 4 = 1 ∨ q % 4 = 2 ∧ i < j
  --> ⊢ |OutT T (q / 4) j i - sandw v w x (fun u e => LinT T (tl (kL (q / 4) e u))) i j| ≤ 2 * (wO v x i * wO w x j)
  · convert sand (o:=q/4) R B A hx (by grind) hj hi (need0 om!) using 2
    --> ⊢ … = OutT T (q / 4) j i - sandw w v x (fun u e => LinT T (kL (q / 4) u e)) j i
    · simp only [sandw,BB,Lin_tl,sub_right_inj]; /-> ⊢ ∑ i_1 ∈ range 2, ∑ i_2 ∈ range (32 * ch v (x + 1)), Bm v x i_1 i i_2 * ∑ i ∈ range 2, ∑ i_3 ∈ range (32 * ch w (x + 1)), Bm w x i j i_3 * LinT T (kL (q / 4) i i_1) i_3 i_2 = ∑ i_1 ∈ range 2, ∑ i_2 ∈ range (32 * ch w (x + 1)), Bm w x i_1 j i_2 * ∑ i_3 ∈ range 2, ∑ i_4 ∈ range (32 * ch v (x + 1)), Bm v x i_3 i i_4 * LinT T (kL (q / 4) i_1 i_3) i_2 i_4 -/ sring
    --> ⊢ wO v x i * wO w x j = wO w x j * wO v x i
    ring
  --> z : ¬(q % 4 = 1 ∨ q % 4 = 2 ∧ i < j)
  --> ⊢ |OutT T (q / 4) i j - sandw v w x (fun u e => LinT T (kL (q / 4) u e)) i j| ≤ 2 * (wO v x i * wO w x j)
  split_ifs at h; /-> h✝ : q % 64 = 1;  h : okSand w v x (q / 4) = 1 -/ omega
  --> h✝ : ¬q % 64 = 1;  h : okSand v w x (q / 4) = 1 ∧ (q % 64 = 0 ∨ v = w ∧ q % 64 = 6)
  exact sand R A B hx h.1 hi hj (need0 om!)
lemma block (hc : c<7) (ht : pg c = t) (h0 : x0 c ≤ x) (hx : x<NS) (h : okBlock c x g = 1) (y z) :
    |bil (χ (vL c) x) (χ (c%4) x) (LinT T (EL c x g)) y z-∑ u<2, ∑ e<2, ∑ a<32, Cf c (min x N0) g u e a*
      bil (χ (vL c) (x+1)) (χ (c%4) (x+1)) (EN T c x a) (Bt (vL c) x y u) (Bt (c%4) x z e)| ≤ 6*A1 (vA c g) x y*A1 (vB c g) x z := by
  have V := vmod c g
  --> V : vL c % 2 = vA c g % 2 ∧ c % 4 % 2 = vB c g % 2
  rw [ch_mod V.1, ch_mod V.2, Bt_mod V.1, Bt_mod V.2, ← bil_sandw]; refine bil_near y z fun i hi j hj => ?_
  --> i : ℕ;  hi : i < 32 * ch (vA c g) x;  j : ℕ;  hj : j < 32 * ch (vB c g) x
  --> ⊢ |LinT T (EL c x g) i j - sandw (vA c g) (vB c g) x (fun u e k l => ∑ a ∈ range 32, Cf c (min x 11) g u e a * EN T c x a k l) i j| ≤ 6 * (wO (vA c g) x i * wO (vB c g) x j)
  obtain ⟨A,B⟩ := at2 hc ht h0
  --> A : At t (vA c ?m.168) x;  B : At t (vB c ?m.168) x
  obtain ⟨h1,h2,h3⟩ := ok h
  --> h1 : ∀ t < ln (EL c x g), okOut (vA c g) (vB c g) x (lq (EL c x g) t) = 1
  --> h2 : ∑ t ∈ range (ln (EL c x g)), |lc (EL c x g) t| ≤ 3
  --> h3 : ∀ u < 2, ∀ v < 2, ∀ f < 2, okMix c x g u v f = 1
  have H := sD fun t ht => nearM (lc (EL c x g) t) (outq R A B hx (h1 t ht) hi hj)
  --> A : At t (vA c g) x;  B : At t (vB c g) x
  --> H : |∑ i_1 ∈ range (ln (EL c x g)), lc (EL c x g) i_1 * SrcT T (lq (EL c x g) i_1) i j - ∑ i_1 ∈ range (ln (EL c x g)), lc (EL c x g) i_1 * sandw (vA c g) (vB c g) x (fun u e => LinT T (kT (lq (EL c x g) i_1) (min (j - i) 1) u e)) i j| ≤ ∑ i_1 ∈ range (ln (EL c x g)), |lc (EL c x g) i_1| * (2 * (wO (vA c g) x i * wO (vB c g) x j))
  have P := mul_pos (wr_pos (WO (vA c g) x) i) (wr_pos (WO (vB c g) x) j)
  --> P : 0 < wr (WO (vA c g) x) i * wr (WO (vB c g) x) j
  rw [← sum_mul] at H
  --> H : … ≤ (∑ i ∈ range (ln (EL c x g)), |lc (EL c x g) i|) * …
  refine le_trans (le_of_eq (congrArg _ (congrArg _ ?_))) (H.trans (by nlinarith only [h2,P]))
  --> ⊢ … = ∑ i_1 ∈ range (ln (EL c x g)), lc (EL c x g) i_1 * sandw (vA c g) (vB c g) x (fun u e => LinT T (kT (lq (EL c x g) i_1) (min (j - i) 1) u e)) i j
  have E (u e k l) (hu : u<2) (he : e<2) : ∑ a<32, Cf c (min x N0) g u e a*EN T c x a k l = ∑ t<ln (EL c x g), lc (EL c x g) t*LinT T (kT (lq (EL c x g) t) (min (j-i) 1) u e) k l := by
    have := same_ok T (ok (h3 u hu e he (min (j-i) 1) om!)) k l
    --> this : ∑ a ∈ range (96 + ln (EL c x g)), (if a < 96 then -Cf c (min x 11) g u e (a % 32) * if a < 64 then 1 else dk c (a % 16) else lc (EL c x g) (a - 96)) * LinT T (if a < 32 then EL c (x + 1) (a % 16) else if a < 64 then nL c x (a % 32) else if a < 96 then dL c (x + 1) (a % 16) else kT (lq (EL c x g) (a - 96)) (min (j - i) 1) u e) k l = 0
    rw [sum_range_add, sum_range_add _ 64 32, sum_range_add _ 32 32] at this
    so [Nat.add_sub_cancel_left, Nat.add_mod_left, Nat.mod_eq_of_lt (b:=32), show ∀ a, (32+a)%16 = a%16 ∧ (64+a)%16 = a%16 ∧ (64+a)%32 = a%32 from om!, mul_one, mul_assoc, neg_mul, sum_neg_distrib] at this
    --> this : -∑ x_1 ∈ range 32, Cf c (min x 11) g u e x_1 * LinT T (EL c (x + 1) (x_1 % 16)) k l + -∑ x_1 ∈ range 32, Cf c (min x 11) g u e x_1 * LinT T (nL c x x_1) k l + -∑ x_1 ∈ range 32, Cf c (min x 11) g u e x_1 * (dk c (x_1 % 16) * LinT T (dL c (x + 1) (x_1 % 16)) k l) + ∑ i_1 ∈ range (ln (EL c x g)), lc (EL c x g) i_1 * LinT T (kT (lq (EL c x g) i_1) (min (j - i) 1) u e) k l = 0
    simp only [EN,mul_add,sum_add_distrib]; /-> ⊢ ∑ x_1 ∈ range 32, Cf c (min x 11) g u e x_1 * LinT T (EL c (x + 1) (x_1 % 16)) k l + ∑ x_1 ∈ range 32, Cf c (min x 11) g u e x_1 * LinT T (nL c x x_1) k l + ∑ x_1 ∈ range 32, Cf c (min x 11) g u e x_1 * (dk c (x_1 % 16) * LinT T (dL c (x + 1) (x_1 % 16)) k l) = … -/ linarith only [this]
  so [sandw,BB,E]; sring
lemma diagD (A : At t v x) (hx : x ≤ NS) (y) (hv : v<6 := by omega) : 12*A1 v x y^2 ≤ bil (χ v x) (χ v x) (LinT T (16*DJ v x+9)) y y := by
  have H := ok ((((ok R.ok).2.2.1 v hv x om!).resolve_left (· A.2.1)).resolve_left A.2.2.not_gt)
  --> H : ∀ i < 32 * ch v x, ↑(384 * ch v x) * (wv (WO v x + i / 32) * ↑(RW (32 * WO v x + i))) ^ 2 ≤ OutT T (DJ v x) i i ∧ ∀ c < 32, i % 32 = c ∨ OutT T (DJ v x) i (32 * (i / 32) + c) = 0
  have E (i j) (hi : i<χ v x) (hj : j<χ v x) (h : i ≠ j) : OutT T (DJ v x) i j = 0 := by
    obtain k|k := ok ((ok (A.V hx)).1 (i/32) om!) (j/32) om!
    --> k : i / 32 = j / 32
    · simpa only [k,Nat.div_add_mod] using ((H i hi).2 (j%32) om!).resolve_left om!
    --> k : cell (DJ v x) (i / 32) (j / 32) = 0
    simp [OutT,k,valT]
  grw [A1, sq_sum_le_card_mul_sum_sq, mul_sum, mul_sum]; refine sL fun i hi => ?_
  --> i : ℕ;  hi : i < 32 * ch v x
  --> ⊢ 12 * (↑(#(range (32 * ch v x))) * (|y i| * wO v x i) ^ 2) ≤ ∑ j ∈ range (32 * ch v x), y i * LinT T (16 * DJ v x + 9) i j * y j
  rw [sOne i hi fun j _ _ => by so [LinS,E,dl0]; simp]; so [LinS,E,dl1,card_range,mul_pow,sq_abs]; push_cast
  --> ⊢ 12 * (32 * ↑(ch v x) * (y i ^ 2 * wO v x i ^ 2)) ≤ y i * OutT T (DJ v x) i i * y i
  have := (H i hi).1; push_cast at this; unfold wO wr; /-> this : 384 * ↑(ch v x) * (wv (WO v x + i / 32) * ↑(RW (32 * WO v x + i))) ^ 2 ≤ OutT T (DJ v x) i i  ⊢ 12 * (32 * ↑(ch v x) * (y i ^ 2 * (wv (WO v x + i / 32) * ↑(RW (32 * WO v x + i))) ^ 2)) ≤ y i * OutT T (DJ v x) i i * y i -/ lcomb y i^2*this
section
variable (hv : v/2=1)
include hv
lemma Vstep (A : At t v x) (hx : x<NS) (y) : 6*A1 v x y^2+∑ u<2, ms v x u*VQ T v (x+1) (Bt v x y u) ≤ VQ T v x y := by
  have := (om! : v<4)
  --> this : v < 4
  have H := block R om! A.2.1 A.2.2 hx ((ok (site A.1 A.2.2 hx.le)).2 0 (by so []; omega) |> (if_neg hx.ne).mp) y y
  --> H : |bil (32 * ch (vL v) x) (32 * ch (v % 4) x) (LinT T (EL v x 0)) y y - ∑ u ∈ range 2, ∑ e ∈ range 2, ∑ a ∈ range 32, Cf v (min x 11) 0 u e a * bil (32 * ch (vL v) (x + 1)) (32 * ch (v % 4) (x + 1)) (EN T v x a) (Bt (vL v) x y u) (Bt (v % 4) x y e)| ≤ 6 * A1 (vA v 0) x y * A1 (vB v 0) x y
  have E (u e) (hu : u<2) (F : Vec) : ∑ a<32, Cf v (min x N0) 0 u e a*F a = dl u e*(ms v x u*F (16*u)) := by
    so [Cf,fL,fR,Wf,ms_min,dl1]
    --> ⊢ ∑ i ∈ range 32, ms v x (i / 16) * (1 * dl (i / 4 % 4) 0 * dl (i / 16) u) * (1 * dl (i % 4) 0 * dl (i / 16) e) * F i = dl u e * (ms v x u * F (16 * u))
    rw [sOne (16*u) om! fun a _ _ => by clear H; unfold dl; grind]; so [Nat.mul_div_cancel_left,dl1]; /-> ⊢ ms v x u * (1 * 1 * 1) * (1 * 1 * dl u e) * F (16 * u) = dl u e * (ms v x u * F (16 * u)) -/ ring
  unfold EN at H; so [vA,vB,dk,dL,Lin0,add_zero,Nat.cast_one,one_mul,vL,Nat.mod_eq_of_lt this,E,sdl,nL,Nat.mul_mod_right,← VQ.eq_1] at H
  --> H : |bil (32 * ch v x) (32 * ch v x) (LinT T (EL v x 0)) y y - ∑ i ∈ range 2, ms v x i * VQ T v (x + 1) (Bt v x y i)| ≤ 6 * A1 v x y * A1 v x y
  rw [VQ,bil_add]; /-> ⊢ … ≤ bil (32 * ch v x) (32 * ch v x) (LinT T (EL v x 0)) y y + bil (32 * ch v x) (32 * ch v x) (LinT T (16 * DJ v x + 9)) y y -/ linarith [abs_le.1 H, diagD R A hx.le y]
lemma Vlow (A : At t v x) (hx : x ≤ NS) (y) : 6*A1 v x y^2 ≤ VQ T v x y := by
  induction hx using Nat.decreasingInduction generalizing y with
  | self =>
    --> A : At t v NS  ⊢ 6 * A1 v NS y ^ 2 ≤ VQ T v NS y
    have := (ok (site A.1 A.2.2 le_rfl)).2 0 (by so []; omega); so [nL] at this
    --> this : EL v NS 0 = 0
    simp only [VQ,this,Lin0,zero_add]; /-> ⊢ 6 * A1 v NS y ^ 2 ≤ bil (32 * ch v NS) (32 * ch v NS) (fun i j => LinT T (16 * DJ v NS + 9) i j) y y -/ linarith [diagD R A le_rfl y, sq_nonneg (A1 v NS y)]
  --> hx : x < NS;  ih : At t v (x + 1) → ∀ (y : Vec), 6 * A1 v (x + 1) y ^ 2 ≤ VQ T v (x + 1) y
  | of_succ x hx ih => exact (le_add_of_nonneg_right (sP fun u _ => mul_nonneg (ms_nn ..) (le_trans pos! (ih A.succ (Bt v x y u))))).trans (Vstep R hv A hx y)
lemma Vnn (A : At t v x) (hx : x ≤ NS) (y) : 0 ≤ VQ T v x y := le_trans pos! (Vlow R hv A hx y)
end
lemma LinNm (ht : t<3) (h0 : x0 (4+t) ≤ x) (ha : a<32 ∨ a<48 ∧ i<32 ∧ j<32 ∧ N0 ≤ x) : LinT T (nL (4+t) x a) i j = Nm (4+t) x a i j := by
  obtain ⟨_,_,h⟩ := ok (((ok R.ok).2.2.2 (min x N0) om! a (by split_ifs <;> omega)).resolve_left (by unfold x0 at *; /-> h0 : (if (4 + t) % 4 < 2 then 6 else 0) ≤ x  ⊢ ¬((min x 11 < if t % 4 < 2 then 6 else 0) ∨ t = 5) -/ grind))
  --> left✝¹ : jI (NJ t (min x 11) a / 4) ≤ 1;  left✝ : jJ (NJ t (min x 11) a / 4) ≤ 1
  --> h : ∀ i < 32, ∀ j < 32, SrcT T (NJ t (min x 11) a) i j = Nm (4 + t) (min x 11) a i j
  so [nL,Nat.add_sub_cancel_left]; rw [Lin1 _ rfl, ← Nm_min]
  --> ⊢ SrcT T (NJ t (min x 11) a) i j = Nm (4 + t) (min x 11) a i j
  by_cases z : i<32 ∧ j<32
  --> z : i < 32 ∧ j < 32
  · exact h i z.1 j z.2
  --> z : ¬(i < 32 ∧ j < 32)
  so [SrcT,Out_out,ite_self,Nm]; refine (sZ fun w hw => ?_).symm
  --> w : ℕ;  hw : w < 16
  --> ⊢ nu (4 + t) (min x 11) (a / 16) w * Of (fL (4 + t)) (a / 4 % 4) w i * Of (fR (4 + t)) (a % 4) w j = 0
  obtain _|_ := not_and_or.1 z <;> so [Of_supp,mul_zero,zero_mul]
variable [Len]
def dM (T : ℕ → ℕ) (c x g i j : ℕ) := LinT T (EL c x g) i j+dk c g*LinT T (dL c x g) i j-Gram c x (mw c x) g i j
def bb (c x : ℕ) := bil (χ (vL c) x) (χ (c%4) x)
def dE (T : ℕ → ℕ) (c x g : ℕ) := bb c x (dM T c x g)
lemma dE_nu (ht : t<3) (hc : c = 4+t) (h0 : x0 c ≤ x) (hx : x<NS) (ha : a<32) : bil (χ (vL c) (x+1)) (χ (c%4) (x+1)) (EN T c x a) y z-
    bil (χ (vL c) (x+1)) (χ (c%4) (x+1)) (Gram c (x+1) (mx c x (a/16)) a) y z = dE T c (x+1) (a%16) y z := by
  subst hc; so [dE,bb,dM,bil,Gram_nu,EN,LinNm R]; sout; refine sC fun _ _ => sC fun _ _ => ?_; /-> h0 : x0 (4 + t) ≤ x;  x✝² : x✝³ < 32 * ch (vL (4 + t)) (x + 1);  x✝ : x✝¹ < 32 * ch ((4 + t) % 4) (x + 1)  ⊢ (long) -/ ring
lemma dE_step (h : c = 4+t ∧ t<3 ∧ g<16 ∧ x ≤ NS) (h0 : x0 c ≤ x) (y z) : |dE T c x g y z-dk c g*bb c x (LinT T (dL c x g)) y z-
    if x=NS then 0 else ∑ u<2, ∑ e<2, ∑ a<32, Cf c (min x N0) g u e a*dE T c (x+1) (a%16) (Bt (vL c) x y u) (Bt (c%4) x z e)| ≤ 6*A1 (vA c g) x y*A1 (vB c g) x z := by
  have H := (ok (site om! h0 om!)).2 g (by so []; /-> ⊢ g < 16 -/ omega)
  --> H : if x = NS then EL c x g = nL c x (32 + g) else okBlock c x g = 1
  rw [show dE T c x g y z-_ = bb c x (LinT T (EL c x g)) y z-bb c x (Gram c x (mw c x) g) y z by unfold dE dM bb bil; sring, bb]
  --> ⊢ |bil (32 * ch (vL c) x) (32 * ch (c % 4) x) (LinT T (EL c x g)) y z - bil (32 * ch (vL c) x) (32 * ch (c % 4) x) (Gram c x (mw c x) g) y z - …| ≤ …
  split_ifs at H ⊢ with e
  --> e : x = NS;  H : EL c x g = nL c x (32 + g)
  --> ⊢ |bil (32 * ch (vL c) x) (32 * ch (c % 4) x) (LinT T (EL c x g)) y z - bil (32 * ch (vL c) x) (32 * ch (c % 4) x) (Gram c x (mw c x) g) y z - 0| ≤ 6 * A1 (vA c g) x y * A1 (vB c g) x z
  · have := NS_gt; have := @ch_top (vL c) _; have := @ch_top (c%4) _; obtain ⟨rfl,h⟩ := h; subst e
    --> this✝¹ : 11 < NS;  this✝ : ch (vL (4 + t)) NS = 1;  this : ch ((4 + t) % 4) NS = 1
    --> h : t < 3 ∧ g < 16 ∧ NS ≤ NS;  h0 : x0 (4 + t) ≤ NS;  H : EL (4 + t) NS g = nL (4 + t) NS (32 + g)
    --> ⊢ |bil (32 * ch (vL (4 + t)) NS) (32 * ch ((4 + t) % 4) NS) (LinT T (EL (4 + t) NS g)) y z - bil (32 * ch (vL (4 + t)) NS) (32 * ch ((4 + t) % 4) NS) (Gram (4 + t) NS (mw (4 + t) NS) g) y z - 0| ≤ 6 * A1 (vA (4 + t) g) NS y * A1 (vB (4 + t) g) NS z
    rw [bil_congr fun i hi j hj => by rw [H, LinNm R om! h0 om!, ← Gram_top hi hj om!], sub_self, sub_self, abs_zero]; unfold A1 wO wr wv; simp only [chop_eq]; /-> ⊢ 0 ≤ (6 * ∑ i ∈ range (32 * ch (vA (4 + t) g) NS), |y i| * (Real.exp (-(↑(WE (WO (vA (4 + t) g) NS + i / 32)) / 32)) * ↑(RW (32 * WO (vA (4 + t) g) NS + i)))) * ∑ i ∈ range (32 * ch (vB (4 + t) g) NS), |z i| * (Real.exp (-(↑(WE (WO (vB (4 + t) g) NS + i / 32)) / 32)) * ↑(RW (32 * WO (vB (4 + t) g) NS + i))) -/ positivity
  --> e : ¬x = NS;  H : okBlock c x g = 1
  --> ⊢ |bil (32 * ch (vL c) x) (32 * ch (c % 4) x) (LinT T (EL c x g)) y z - bil (32 * ch (vL c) x) (32 * ch (c % 4) x) (Gram c x (mw c x) g) y z - ∑ u ∈ range 2, ∑ e ∈ range 2, ∑ a ∈ range 32, Cf c (min x 11) g u e a * dE T c (x + 1) (a % 16) (Bt (vL c) x y u) (Bt (c % 4) x z e)| ≤ 6 * A1 (vA c g) x y * A1 (vB c g) x z
  refine le_trans (le_of_eq ?_) (block R om! (by so [pg]; omega) h0 om! H y z)
  --> ⊢ … = |bil (32 * ch (vL c) x) (32 * ch (c % 4) x) (LinT T (EL c x g)) y z - ∑ u ∈ range 2, ∑ e ∈ range 2, ∑ a ∈ range 32, Cf c (min x 11) g u e a * bil (32 * ch (vL c) (x + 1)) (32 * ch (c % 4) (x + 1)) (EN T c x a) (Bt (vL c) x y u) (Bt (c % 4) x z e)|
  rw [Gram_step om! om!, bil_sandw]; /-> ⊢ |… - ∑ u ∈ range 2, ∑ e ∈ range 2, ∑ a ∈ range 32, Cf c (min x 11) g u e a * bil (32 * ch (vL c) (x + 1)) (32 * ch (c % 4) (x + 1)) (Gram c (x + 1) (mx c x (a / 16)) a) (Bt (vL c) x y u) (Bt (c % 4) x z e) - …| = … -/ so [← dE_nu R om! h.1 h0,mul_sub,sum_sub_distrib,sub_sub_sub_cancel_right]
lemma psdE {x} (ht : t<2) (h0 : 6 ≤ x) (hx : x ≤ NS) (y : Mat) : 0 ≤ ∑ a<4, ∑ b<4, dE T (4+t) x (4*a+b) (y a) (y b) := by
  have H := (abs_le.1 (sD (n:=4) fun a _ => sD (n:=4) fun b _ => dE_step (g:=4*a+b) R om! (at6 (v:=4+t) (x:=x) ht).2.2 (y a) (y b))).1
  have D (v y) (h : v%4=t ∧ v<6) := diagD R (at6 (v:=v) ht) hx y
  --> D : ∀ (v : ℕ) (y : Vec), v % 4 = t ∧ v < 6 → 12 * A1 v x y ^ 2 ≤ bil (32 * ch v x) (32 * ch v x) (LinT T (16 * DJ v x + 9)) y y
  replace H := H.trans (sub_le_self _ ?_)
  --> H : -∑ i ∈ range 4, ∑ i_1 ∈ range 4, 6 * A1 (vA (4 + t) (4 * i + i_1)) x (y i) * A1 (vB (4 + t) (4 * i + i_1)) x (y i_1) ≤ ∑ i ∈ range 4, ∑ i_1 ∈ range 4, (dE T (4 + t) x (4 * i + i_1) (y i) (y i_1) - dk (4 + t) (4 * i + i_1) * bb (4 + t) x (LinT T (dL (4 + t) x (4 * i + i_1))) (y i) (y i_1))
  · have D1 := (D (4+t) · om!); rw [ch_mod (w:=t) om!] at D1
    --> D1 : ∀ (x_1 : Vec), 12 * A1 (4 + t) x x_1 ^ 2 ≤ bil (32 * ch t x) (32 * ch t x) (LinT T (16 * DJ (4 + t) x + 9)) x_1 x_1
    so [s4,dk,dL,vA,vB,bb,ids ht] at H ⊢
    have K (a b c d : ℝ) : (a+b+c+d)^2 ≤ 6*(a^2+b^2+c^2)+2*d^2 := by linarith only [sq_nonneg (a+b+c-d),sq_nonneg (a-b),sq_nonneg (a-c),sq_nonneg (b-c)]
    lcomb H+3*(D1 (y 0)+D1 (y 1)+D1 (y 2))+D t (y 3) om!+6*K (A1 (4+t) x (y 0)) (A1 (4+t) x (y 1)) (A1 (4+t) x (y 2)) (A1 t x (y 3))
  --> ⊢ 0 ≤ ∑ i ∈ range 4, ∑ i_1 ∈ range 4, if x = NS then 0 else ∑ u ∈ range 2, ∑ e ∈ range 2, ∑ a ∈ range 32, Cf (4 + t) (min x 11) (4 * i + i_1) u e a * dE T (4 + t) (x + 1) (a % 16) (Bt (vL (4 + t)) x (y i) u) (Bt ((4 + t) % 4) x (y i_1) e)
  clear H D; split_ifs; /-> h✝ : x = NS  ⊢ 0 ≤ ∑ i ∈ range 4, ∑ i ∈ range 4, 0 -/ simp
  --> h✝ : ¬x = NS  ⊢ 0 ≤ ∑ i ∈ range 4, ∑ i_1 ∈ range 4, …
  refine (sP (n:=2) fun p _ => mul_nonneg (ms_nn (4+t) x p) (psdE (x:=x+1) ht om! om! fun g i => ∑ a<4, ∑ u<2, Wf t p a u g*Bt t x (y a) u i)).trans_eq ?_
  --> ⊢ (∑ i ∈ range 2, ms (4 + t) x i * ∑ a ∈ range 4, ∑ b ∈ range 4, dE T (4 + t) (x + 1) (4 * a + b) (fun i_1 => ∑ a_1 ∈ range 4, ∑ u ∈ range 2, Wf t i a_1 u a * Bt t x (y a_1) u i_1) fun i_1 => ∑ a ∈ range 4, ∑ u ∈ range 2, Wf t i a u b * Bt t x (y a) u i_1) = …
  simp only [dE,bb,↓bil_mix]; simp only [↓mul_sum]
  refine front3 fun a _ => front3 fun b hb => front3 fun u _ => front3 fun e _ => .trans ?_ (Cf_sum ht fun g => bil _ _ (dM T _ _ g) _ _).symm
  --> a : ℕ;  x✝² : a < 4;  b : ℕ;  hb : b < 4;  u : ℕ;  x✝¹ : u < 2;  e : ℕ;  x✝ : e < 2  ⊢ (long)
  rw [dv hb,md hb,(ids ht).1,(ids ht).2.1]; sperm
termination_by NS-x
class Psd1 : Prop where
  h : ∀ c<3, ∀ x<N1, ∀ g<16, x<x0 (4+c) ∨ psd 4 fun i j => dl i j*cc (4+c) x g*ms (if i<2 then vL (4+c) else c) x (i%2)-if i<2 ∧ 2 ≤ j then 2*Sm (4+c) x g i (j-2) else 0
lemma chain [P : Psd1] {U} (V : Run 5 U) (ht : t=2) (hx : x ≤ NS) (hg : g<16) (y z) : |dE T 6 x g y z| ≤ cc 6 x g*(√(VQ U 3 x y)*√(VQ U 2 x z)) := by
  have A {x} : At 5 3 x := ⟨om!,rfl,x.zero_le⟩
  have B {x} : At 5 2 x := ⟨om!,rfl,x.zero_le⟩
  have H {x g : ℕ} (h y z) := dE_step (c:=6) (g:=g) R h x.zero_le y z
  --> H : ∀ {x g : ℕ}, 6 = 4 + t ∧ t < 3 ∧ g < 16 ∧ x ≤ NS → ∀ (y z : Vec), |dE T 6 x g y z - dk 6 g * bb 6 x (LinT T (dL 6 x g)) y z - if x = NS then 0 else ∑ u ∈ range 2, ∑ e ∈ range 2, ∑ a ∈ range 32, Cf 6 (min x 11) g u e a * dE T 6 (x + 1) (a % 16) (Bt (vL 6) x y u) (Bt (6 % 4) x z e)| ≤ 6 * A1 (vA 6 g) x y * A1 (vB 6 g) x z
  so [vA,vB,show A1 7 = A1 3 ∧ A1 6 = A1 2 from ⟨rfl,rfl⟩,dk,Nat.cast_zero,zero_mul,sub_zero,vL,Nat.reduceMod] at H
  --> H : ∀ {x g : ℕ}, 6 = 4 + t ∧ t < 3 ∧ g < 16 ∧ x ≤ NS → ∀ (y z : Vec), |dE T 6 x g y z - if x = NS then 0 else ∑ i ∈ range 2, ∑ i_1 ∈ range 2, ∑ i_2 ∈ range 32, Cf 6 (min x 11) g i i_1 i_2 * dE T 6 (x + 1) (i_2 % 16) (Bt 3 x y i) (Bt 2 x z i_1)| ≤ 6 * A1 3 x y * A1 2 x z
  induction hx using Nat.decreasingInduction generalizing g y z with
  | self =>
    --> ⊢ |dE T 6 NS g y z| ≤ cc 6 NS g * (√(VQ U 3 NS y) * √(VQ U 2 NS z))
    replace H := @H NS g om! y z; rw [if_pos rfl, sub_zero] at H
    --> H : |dE T 6 NS g y z| ≤ 6 * A1 3 NS y * A1 2 NS z
    grw [H, ← cc_ge, ← Vlow V rfl A le_rfl, ← Vlow V rfl B le_rfl, one_mul, ← Real.sqrt_mul pos!]; /-> ⊢ 6 * A1 3 NS y * A1 2 NS z ≤ √(6 * A1 3 NS y ^ 2 * (6 * A1 2 NS z ^ 2)) -/ exact Real.le_sqrt_of_sq_le lin!
  | of_succ x hx ih =>
    --> hx : x < NS
    --> ih : ∀ {g : ℕ}, g < 16 → ∀ (y z : Vec), |dE T 6 (x + 1) g y z| ≤ cc 6 (x + 1) g * (√(VQ U 3 (x + 1) y) * √(VQ U 2 (x + 1) z))
    replace H := @H x g om! y z; rw [if_neg om!] at H
    --> H : |dE T 6 x g y z - …| ≤ 6 * A1 3 x y * A1 2 x z
    let α (u) := √(VQ U 3 (x+1) (Bt 3 x y u))
    let β (u) := √(VQ U 2 (x+1) (Bt 2 x z u))
    have c1 := cc_ge 6 x g
    --> c1 : 1 ≤ cc 6 x g
    trans 6*A1 3 x y*A1 2 x z+∑ u<2, ∑ e<2, Sm 6 x g u e*(α u*β e)
    --> ⊢ |dE T 6 x g y z| ≤ 6 * A1 3 x y * A1 2 x z + ∑ u ∈ range 2, ∑ e ∈ range 2, Sm 6 x g u e * (α u * β e)
    · refine (sub_le_iff_le_add.1 ((abs_sub_abs_le_abs_sub ..).trans H)).trans (add_le_add le_rfl (sA fun u _ => sA fun e _ => ?_))
      --> u : ℕ;  x✝¹ : u < 2;  e : ℕ;  x✝ : e < 2
      --> ⊢ |∑ i ∈ range 32, Cf 6 (min x 11) g u e i * dE T 6 (x + 1) (i % 16) (Bt 3 x y u) (Bt 2 x z e)| ≤ Sm 6 x g u e * (α u * β e)
      rw [Sm,sum_mul]; refine sA fun a _ => ?_; /-> a : ℕ;  x✝ : a < 32  ⊢ |Cf 6 (min x 11) g u e a * dE T 6 (x + 1) (a % 16) (Bt 3 x y u) (Bt 2 x z e)| ≤ |Cf 6 (min x 11) g u e a| * cc 6 (x + 1) (a % 16) * (α u * β e) -/ grw [abs_mul, ih om!, mul_assoc]
    --> ⊢ 6 * A1 3 x y * A1 2 x z + ∑ u ∈ range 2, ∑ e ∈ range 2, Sm 6 x g u e * (α u * β e) ≤ …
    have Q (r : ℝ) := (P.h 2 om! (min x N0) om! g hg).resolve_left (Nat.not_lt_zero _) fun i => if i<2 then r*α i else β (i-2)
    --> Q : ∀ (r : ℝ), 0 ≤ ∑ i ∈ range 4, ∑ j ∈ range 4, (if i < 2 then r * α i else β (i - 2)) * (fun i j => dl i j * cc (4 + 2) (min x 11) g * ms (if i < 2 then vL (4 + 2) else 2) (min x 11) (i % 2) - if i < 2 ∧ 2 ≤ j then 2 * Sm (4 + 2) (min x 11) g i (j - 2) else 0) i j * if j < 2 then r * α j else β (j - 2)
    have e1 : cc 6 (min x N0) = cc 6 x := by unfold cc; /-> ⊢ (fun g => max 1 (min 2 (CC 6 (min (min x 11) 11) g))) = fun g => max 1 (min 2 (CC 6 (min x 11) g)) -/ simp
    have e2 : Sm 6 (min x N0) = Sm 6 x := by unfold Sm cc; /-> ⊢ (fun g u v => ∑ a ∈ range 32, |Cf 6 (min (min x 11) 11) g u v a| * max 1 (min 2 (CC 6 (min (min x 11 + 1) 11) (a % 16)))) = fun g u v => ∑ a ∈ range 32, |Cf 6 (min x 11) g u v a| * max 1 (min 2 (CC 6 (min (x + 1) 11) (a % 16))) -/ rw [min_assoc, min_self, show min (min x N0+1) N0 = min (x+1) N0 from om!]
    so [s4,dl0,dl1,e1,e2,ms_min,vL,Nat.reduceAdd] at Q; norm_num at Q
    --> Q : ∀ (r : ℝ), 0 ≤ r * α 0 * (cc 6 x g * ms 3 x 0) * (r * α 0) + -(r * α 0 * (2 * Sm 6 x g 0 0) * β 0) + -(r * α 0 * (2 * Sm 6 x g 0 1) * β 1) + (r * α 1 * (cc 6 x g * ms 3 x 1) * (r * α 1) + -(r * α 1 * (2 * Sm 6 x g 1 0) * β 0) + -(r * α 1 * (2 * Sm 6 x g 1 1) * β 1)) + β 0 * (cc 6 x g * ms 2 x 0) * β 0 + β 1 * (cc 6 x g * ms 2 x 1) * β 1
    have a2 (u) : VQ .. = α u^2 := (Real.sq_sqrt (Vnn V rfl A hx _)).symm
    have b2 (u) : VQ .. = β u^2 := (Real.sq_sqrt (Vnn V rfl B hx _)).symm
    have a := Vstep V rfl A hx y; have b := Vstep V rfl B hx z; simp only [s2,a2,b2] at a b
    --> a : 6 * A1 3 x y ^ 2 + (ms 3 x 0 * α 0 ^ 2 + ms 3 x 1 * α 1 ^ 2) ≤ VQ U 3 x y
    --> b : 6 * A1 2 x z ^ 2 + (ms 2 x 0 * β 0 ^ 2 + ms 2 x 1 * β 1 ^ 2) ≤ VQ U 2 x z
    refine le_of_sq_le_sq ?_ pos!
    --> ⊢ (6 * A1 3 x y * A1 2 x z + …) ^ 2 ≤ (cc 6 x g * (√(VQ U 3 x y) * √(VQ U 2 x z))) ^ 2
    rw [mul_pow, mul_pow, Real.sq_sqrt (Vnn V rfl A hx.le _), Real.sq_sqrt (Vnn V rfl B hx.le _), sq (cc ..), mul_mul_mul_comm (cc ..)]
    --> ⊢ … ≤ cc 6 x g * VQ U 3 x y * (cc 6 x g * VQ U 2 x z)
    refine discr fun r => ?_
    --> r : ℝ  ⊢ 2 * r * … ≤ r ^ 2 * (cc 6 x g * VQ U 3 x y) + cc 6 x g * VQ U 2 x z
    simp only [s2]; /-> ⊢ 2 * r * (6 * A1 3 x y * A1 2 x z + (Sm 6 x g 0 0 * (α 0 * β 0) + Sm 6 x g 0 1 * (α 0 * β 1) + (Sm 6 x g 1 0 * (α 1 * β 0) + Sm 6 x g 1 1 * (α 1 * β 1)))) ≤ … -/ lcomb Q r+cc 6 x g*(r^2*a+b)+6*sq_nonneg (r*A1 3 x y-A1 2 x z)+6*((r*A1 3 x y)^2+A1 2 x z^2)*c1

end Numerics
end
end

section -- S.Tail

noncomputable section
namespace Numerics
set_option maxHeartbeats 400000
open Finset Gen
variable {N M P w v k : ℕ} {f y z e : Vec} {A : Mat}
def lf (P : ℕ) (A : Mat) (w v : ℕ) := dl (w%P) (v%P)*A (w/P) (v/P)
lemma ap_lf (h : 0<P) : ap (P*M) (lf P A) f w = ap M A (fun v => f (P*v+w%P)) (w/P) := by
  rw [ap,sMul]; /-> ⊢ ∑ i ∈ range M, ∑ j ∈ range P, lf P A w (P * i + j) * f (P * i + j) = … -/ so [lf,dv,md,mul_assoc,sdl (Nat.mod_lt w h),ap]
lemma ap_blk (P) (h : P*(w/P)+P ≤ N) (hP : 0<P) (H : ∀ v, w/P ≠ v/P → A w v = 0) : ap N A f w = ∑ u<P, A w (P*(w/P)+u)*f (P*(w/P)+u) :=
  sMid _ _ h fun v _ k => mul_eq_zero_of_left (H v fun e => by have := Nat.div_add_mod v P; have := Nat.mod_lt v hP; rw [e] at k; omega) _
lemma ap_hm (h : 4*(w/4)+4 ≤ N) : ap N hm f w = (dl (w%4) 2-dl (w%4) 1)*(f (4*(w/4)+1)-dl (w/4) 0*f (4*(w/4)+3)/2) := by
  rw [ap_blk 4 h om! fun v h => by simp [hm,dl0 h], s4, ← dlc (a:=4*(w/4)+3) (b:=3) (i:=w/4) om!]; so [hm,dl0,dl1]; /-> ⊢ 1 * (dl (w % 4) 2 - dl (w % 4) 1) * (0 - 0 / 2) * f (4 * (w / 4) + 0) + 1 * (dl (w % 4) 2 - dl (w % 4) 1) * (1 - 0 / 2) * f (4 * (w / 4) + 1) + 1 * (dl (w % 4) 2 - dl (w % 4) 1) * (0 - 0 / 2) * f (4 * (w / 4) + 2) + 1 * (dl (w % 4) 2 - dl (w % 4) 1) * (0 - dl (4 * (w / 4) + 3) 3 / 2) * f (4 * (w / 4) + 3) = (dl (w % 4) 2 - dl (w % 4) 1) * (f (4 * (w / 4) + 1) - dl (4 * (w / 4) + 3) 3 * f (4 * (w / 4) + 3) / 2) -/ ring
lemma ap_Hm : ap (2*N) Hm f w = ap (2*N) hm f w+ap N Hm (fun v => f (2*v+w%2)) (w/2) := by
  rw [← ap_lf om!]; simp only [ap,lf,Hm_eq w]; /-> ⊢ ∑ i ∈ range (2 * N), (hm w i + dl (w % 2) (i % 2) * Hm (w / 2) (i / 2)) * f i = ∑ v ∈ range (2 * N), hm w v * f v + ∑ v ∈ range (2 * N), dl (w % 2) (v % 2) * Hm (w / 2) (v / 2) * f v -/ sring
lemma Hm0' (w) : Hm w 0 = 0 := by
  rw [Hm]; split_ifs; rfl; simp [hm,dl,Hm0' (w/2)]
lemma Hm1 : Hm w 1 = dl w 2-dl w 1 := by rw [Hm_eq,Hm0']; unfold hm dl; /-> ⊢ (if w / 4 = 1 / 4 then 1 else 0) * ((if w % 4 = 2 then 1 else 0) - if w % 4 = 1 then 1 else 0) * ((if 1 % 4 = 1 then 1 else 0) - (if 1 = 3 then 1 else 0) / 2) + (if w % 2 = 1 % 2 then 1 else 0) * 0 = (if w = 2 then 1 else 0) - if w = 1 then 1 else 0 -/ grind
def Gm (a b c d : ℕ) := ∑ k<4, g3 k/3*Cm k a c*Cm (bar k) b d
def GG (N : ℕ) (v : Mat) (a b : ℕ) := ∑ c<N, ∑ d<N, Gm a b c d*v c d
lemma mL_pos (p) : 0< mL p := by unfold mL mN; /-> ⊢ 0 < ↑(MSN (p % 2) + 1) / 4096 -/ positivity
lemma mL_mod (h : w%2 = v%2) : mL w = mL v := by unfold mL mN; /-> ⊢ ↑(MSN (w % 2) + 1) / 4096 = ↑(MSN (v % 2) + 1) / 4096 -/ rw [h]
lemma mu_pos (w) : 0< mu w := by fun_induction mu w; positivity; /-> h✝ : ¬x✝ < 32;  ih1✝ : 0 < mu (x✝ / 2)  ⊢ 0 < mL x✝ * mu (x✝ / 2) -/ exact mul_pos (mL_pos _) ‹_›
class Psd2 : Prop where
  a : psd 512 fun w v => Pi1 w v-dl (w%2) (v%2)*mL w*Pi0 (w/2) (v/2)-if w/128=1 then Rw w v else 0
  b : psd 256 fun w v => dl w 0*dl v 0-Pi0 w v-if w<128 then Rw w v else 0
lemma bil_cut (h : M ≤ N) (H : ∀ w v, M ≤ w ∨ M ≤ v → e w*A w v*e v = 0) : bil N N A e e = bil M M A e e :=
  (sCut M h fun _ _ _ => sZ fun _ _ => H _ _ om!).trans (sC fun _ _ => sCut M h fun _ _ _ => H _ _ om!)
lemma bil_box (k) (h : ∀ w, N ≤ w → e w = 0) (p : ℕ → Prop) [DecidablePred p] (H : ∀ w, p w → w<2^k) :
    bil N N (fun w v => if p w then Rw w v else 0) e e = bil (2*2^k) (2*2^k) (fun w v => if p w then Rw w v else 0) e e := by
  obtain a|a := le_total N (2*2^k)
  --> a : N ≤ 2 * 2 ^ k
  · exact (bil_cut a (by grind)).symm
  --> a : 2 * 2 ^ k ≤ N
  refine bil_cut a fun w v _ => ?_
  --> w v : ℕ;  x✝ : 2 * 2 ^ k ≤ w ∨ 2 * 2 ^ k ≤ v  ⊢ (e w * if p w then Rw w v else 0) * e v = 0
  split_ifs with z; have := H w z; so [Rw,Hm_supp k,dl0]; simp; /-> z : ¬p w  ⊢ e w * 0 * e v = 0 -/ simp
lemma bil_half : bil (2*N) (2*N) (fun w v => dl (w%2) (v%2)*mL w*A (w/2) (v/2)) e e = ∑ p<2, mL p*bil N N A (fun v => e (2*v+p)) (fun v => e (2*v+p)) := by
  so [bil,sMul,dv,md,mL,mN]; sout; rw [sum_comm]; refine sC fun p hp => ?_
  --> p : ℕ;  hp : p < 2
  --> ⊢ ∑ x ∈ range N, ∑ i ∈ range N, ∑ i_1 ∈ range 2, e (2 * x + p) * (dl p i_1 * (↑(MSN p + 1) / 4096) * A x i) * e (2 * i + i_1) = ∑ i ∈ range N, ∑ i_1 ∈ range N, ↑(MSN (p % 2) + 1) / 4096 * (e (2 * i + p) * A i i_1 * e (2 * i_1 + p))
  simp [dl,hp,Nat.mod_eq_of_lt hp]; /-> ⊢ ∑ i ∈ range N, ∑ i_1 ∈ range N, e (2 * i + p) * ((↑(MSN p) + 1) / 4096 * A i i_1) * e (2 * i_1 + p) = ∑ i ∈ range N, ∑ i_1 ∈ range N, (↑(MSN p) + 1) / 4096 * … -/ sperm
lemma tailInd [S : Static] [P : Psd2] (k) (h : ∀ w, 2^k ≤ w → e w = 0) : bil (2^k) (2^k) (fun w v => if 128 ≤ w then Rw w v else 0) e e ≤ bil 256 256 Pi0 e e := by
  induction k generalizing e with
  --> h : ∀ (w : ℕ), 2 ^ 0 ≤ w → e w = 0
  --> ⊢ bil (2 ^ 0) (2 ^ 0) (fun w v => if 128 ≤ w then Rw w v else 0) e e ≤ bil 256 256 Pi0 e e
  | zero => rw [bil_cut (M:=1) (N:=256) om! (by grind)]; simp [bil,Pi0,dl]; /-> ⊢ 0 ≤ e 0 * PI 0 * e 0 -/ lcomb e 0^2*(ok S.h).2.2.1
  | succ k ih =>
    --> ih : ∀ {e : Vec}, (∀ (w : ℕ), 2 ^ k ≤ w → e w = 0) → bil (2 ^ k) (2 ^ k) (fun w v => if 128 ≤ w then Rw w v else 0) e e ≤ bil 256 256 Pi0 e e
    --> h : ∀ (w : ℕ), 2 ^ (k + 1) ≤ w → e w = 0
    --> ⊢ bil (2 ^ (k + 1)) (2 ^ (k + 1)) (fun w v => if 128 ≤ w then Rw w v else 0) e e ≤ bil 256 256 Pi0 e e
    have A : bil (2*256) (2*256) (fun w v => dl (w%2) (v%2)*mL w*Pi0 (w/2) (v/2)) e e+bil (2^(k+1)) (2^(k+1)) (fun w v => if w/128=1 then Rw w v else 0) e e ≤ bil 512 512 Pi1 e e := by
      have := P.a e; rw [bil_box 8 h _ om!]; simp only [mul_sub,sub_mul,sum_sub_distrib] at this; simp only [bil,Nat.reducePow,Nat.reduceMul]; linarith only [this]
    rw [bil_cut (M:=256) (A:=Pi1) om! (by grind [Pi1]), bil_congr (A:=Pi1) fun _ a _ b => if_pos ⟨a,b⟩, bil_half] at A
    --> A : (∑ p ∈ range 2, mL p * bil 256 256 Pi0 (fun v => e (2 * v + p)) fun v => e (2 * v + p)) + … ≤ bil 256 256 Pi0 e e
    grw [← A, ← sL fun p _ => mul_le_mul_of_nonneg_left (ih fun w _ => h (2*w+p) om!) (mL_pos p).le, ← bil_half, ← pow_succ']
    --> ⊢ … ≤ bil (2 ^ (k + 1)) (2 ^ (k + 1)) (fun w v => dl (w % 2) (v % 2) * mL w * if 128 ≤ w / 2 then Rw (w / 2) (v / 2) else 0) e e + bil (2 ^ (k + 1)) (2 ^ (k + 1)) (fun w v => if w / 128 = 1 then Rw w v else 0) e e
    have D : 2^(k+1) = 2 ∨ 4 ∣ 2^(k+1) := by cases k <;> omega
    generalize 2^(k+1) = N at D; clear * - D
    --> N : ℕ;  D : N = 2 ∨ 4 ∣ N  ⊢ bil N N … e e ≤ bil N N … e e + bil N N … e e
    trans bil N N (fun w v => if 128 ≤ w then Rw w v else 0) e e-∑ w<N, (if 64 ≤ w/4 then mu (w/4) else 0)*(mL w*mL (w/2)*e w*(2*ap N hm e w+((w%2:ℕ)-(w/2%2:ℕ))*ap N dl e w))
    --> ⊢ … ≤ bil N N (fun w v => if 128 ≤ w then Rw w v else 0) e e - ∑ w ∈ range N, (if 64 ≤ w / 4 then mu (w / 4) else 0) * (mL w * mL (w / 2) * e w * (2 * ap N hm e w + (↑(w % 2) - ↑(w / 2 % 2)) * ap N dl e w))
    · rw [le_sub_self_iff]; obtain rfl|D := D; /-> ⊢ ∑ w ∈ range 2, … * (mL w * mL (w / 2) * e w * (2 * ap 2 hm e w + (↑(w % 2) - ↑(w / 2 % 2)) * ap 2 dl e w)) ≤ 0 -/ simp [s2]
      --> D : 4 ∣ N
      --> ⊢ ∑ w ∈ range N, (if 64 ≤ w / 4 then mu (w / 4) else 0) * (mL w * mL (w / 2) * e w * (2 * ap N hm e w + (↑(w % 2) - ↑(w / 2 % 2)) * ap N dl e w)) ≤ 0
      rw [sDiv 4 D]; refine sN fun a ha => ?_
      --> a : ℕ;  ha : a < N / 4
      --> ⊢ ∑ j ∈ range 4, (if 64 ≤ (4 * a + j) / 4 then mu ((4 * a + j) / 4) else 0) * (mL (4 * a + j) * mL ((4 * a + j) / 2) * e (4 * a + j) * (2 * ap N hm e (4 * a + j) + (↑((4 * a + j) % 2) - ↑((4 * a + j) / 2 % 2)) * ap N dl e (4 * a + j))) ≤ 0
      so [ap_hm,dv,md,← mul_sum]; split_ifs; swap; /-> h✝ : ¬64 ≤ a  ⊢ 0 * ∑ i ∈ range 4, mL (4 * a + i) * mL ((4 * a + i) / 2) * e (4 * a + i) * (2 * ((dl i 2 - dl i 1) * (e (4 * a + 1) - dl a 0 * e (4 * a + 3) / 2)) + (↑((4 * a + i) % 2) - ↑((4 * a + i) / 2 % 2)) * ap N dl e (4 * a + i)) ≤ 0 -/ simp
      --> h✝ : 64 ≤ a
      --> ⊢ mu a * ∑ i ∈ range 4, mL (4 * a + i) * mL ((4 * a + i) / 2) * e (4 * a + i) * (2 * ((dl i 2 - dl i 1) * (e (4 * a + 1) - dl a 0 * e (4 * a + 3) / 2)) + (↑((4 * a + i) % 2) - ↑((4 * a + i) / 2 % 2)) * ap N dl e (4 * a + i)) ≤ 0
      rw [@dl0 a 0 om!]; refine mul_nonpos_of_nonneg_of_nonpos (mu_pos a).le ?_
      --> ⊢ ∑ i ∈ range 4, … * (2 * ((dl i 2 - dl i 1) * (e (4 * a + 1) - 0 * e (4 * a + 3) / 2)) + …) ≤ 0
      have this (u) : (4*a+u)%2 = u%2 ∧ (4*a+u)/2%2 = u/2%2 := om!
      so [ap,sdl,this,mL_mod (this _).1,mL_mod (this _).2]; simp [s4,dl,@mL_mod 2 0 rfl]
      --> ⊢ mL 1 * mL 0 * e (4 * a + 1) * (-(2 * e (4 * a + 1)) + e (4 * a + 1)) + mL 0 * mL 1 * e (4 * a + 2) * (2 * e (4 * a + 1) + -e (4 * a + 2)) ≤ 0
      lcomb mul_nonneg (mul_pos (mL_pos 0) (mL_pos 1)).le (sq_nonneg (e (4*a+1)-e (4*a+2)))
    --> ⊢ … - ∑ w ∈ range N, (if 64 ≤ w / 4 then mu (w / 4) else 0) * (mL w * mL (w / 2) * e w * (2 * ap N hm e w + (↑(w % 2) - ↑(w / 2 % 2)) * ap N dl e w)) ≤ …
    unfold bil ap; sout; refine sL fun w _ => sL fun v _ => ?_
    --> w : ℕ;  x✝¹ : w < N;  v : ℕ;  x✝ : v < N
    --> ⊢ (e w * if 128 ≤ w then Rw w v else 0) * e v - … * (mL w * mL (w / 2) * e w * (2 * (hm w v * e v) + (↑(w % 2) - ↑(w / 2 % 2)) * (dl w v * e v))) ≤ e w * (dl (w % 2) (v % 2) * mL w * …) * e v + (e w * if w / 128 = 1 then Rw w v else 0) * e v
    obtain _|_|_ : w<128 ∨ w/128=1 ∨ 256 ≤ w := om!
    iterate 2 so []; simp
    so [Rw,Dt]; rw [Hm_eq w, mu, if_neg om!, Nat.div_div_eq_div_mul, show dl w v = dl (w%2) (v%2)*dl (w/2) (v/2) by unfold dl; grind]; linarith
lemma tailOK [Static] [P : Psd2] (k) (e : Vec) : ∑ w<2^k, mL w*mu (w/2)*e w*(2*ap (2^k) Hm e w-Dt w*e w) ≤ 0 := by
  let f (w) := if 0<w ∧ w<2^k then e w else 0
  have h (w) (h : 2^k ≤ w) : f w = 0 := if_neg om!
  trans bil (2^k) (2^k) (fun w v => if 128 ≤ w then Rw w v else 0) f f+bil (2^k) (2^k) (fun w v => if w<128 then Rw w v else 0) f f
  --> ⊢ … ≤ bil (2 ^ k) (2 ^ k) (fun w v => if 128 ≤ w then Rw w v else 0) f f + bil (2 ^ k) (2 ^ k) (fun w v => if w < 128 then Rw w v else 0) f f
  · rw [← bil_add]; refine sL fun w hw => ?_
    --> w : ℕ;  hw : w < 2 ^ k
    --> ⊢ … ≤ ∑ j ∈ range (2 ^ k), f w * (fun i j => (if 128 ≤ i then Rw i j else 0) + if i < 128 then Rw i j else 0) w j * f j
    nth_rw 2 [← sdl hw e]; unfold ap; sout; refine sL fun v hv => le_of_eq ?_
    --> v : ℕ;  hv : v < 2 ^ k
    --> ⊢ mL w * mu (w / 2) * e w * (2 * (Hm w v * e v) - Dt w * (dl w v * e v)) = f w * ((if 128 ≤ w then Rw w v else 0) + if w < 128 then Rw w v else 0) * f v
    simp only [f,Rw]; clear h f
    --> ⊢ … = (if 0 < w ∧ w < 2 ^ k then e w else 0) * ((if 128 ≤ w then mL w * mu (w / 2) * (2 * Hm w v - dl w v * Dt w) else 0) + if w < 128 then mL w * mu (w / 2) * (2 * Hm w v - dl w v * Dt w) else 0) * if 0 < v ∧ v < 2 ^ k then e v else 0
    obtain rfl|rfl|_ : w=0 ∨ v=0 ∨ 0<w ∧ 0<v := om!
    --> ⊢ mL 0 * mu (0 / 2) * e 0 * (2 * (Hm 0 v * e v) - Dt 0 * (dl 0 v * e v)) = (if 0 < 0 ∧ 0 < 2 ^ k then e 0 else 0) * ((if 128 ≤ 0 then mL 0 * mu (0 / 2) * (2 * Hm 0 v - dl 0 v * Dt 0) else 0) + if 0 < 128 then mL 0 * mu (0 / 2) * (2 * Hm 0 v - dl 0 v * Dt 0) else 0) * …
    · simp [Hm0,Dt]
    --> ⊢ mL w * mu (w / 2) * e w * (2 * (Hm w 0 * e 0) - Dt w * (dl w 0 * e 0)) = … * ((if 128 ≤ w then mL w * mu (w / 2) * (2 * Hm w 0 - dl w 0 * Dt w) else 0) + if w < 128 then mL w * mu (w / 2) * (2 * Hm w 0 - dl w 0 * Dt w) else 0) * if 0 < 0 ∧ 0 < 2 ^ k then e 0 else 0
    · simp +contextual [Hm0',dl,Dt]
    grind
  --> ⊢ bil (2 ^ k) (2 ^ k) (fun w v => if 128 ≤ w then Rw w v else 0) f f + bil (2 ^ k) (2 ^ k) (fun w v => if w < 128 then Rw w v else 0) f f ≤ 0
  grw [tailInd k h, bil_box 7 h _ om!]
  --> ⊢ bil 256 256 Pi0 f f + bil (2 * 2 ^ 7) (2 * 2 ^ 7) (fun w v => if w < 128 then Rw w v else 0) f f ≤ 0
  have := P.b f; simp only [mul_sub,sub_mul,sum_sub_distrib] at this
  rw [sZ fun _ _ => sZ (by grind [dl])] at this; simp only [bil,Nat.reducePow,Nat.reduceMul]; /-> this : 0 ≤ 0 - ∑ x ∈ range 256, ∑ x_1 ∈ range 256, f x * Pi0 x x_1 * f x_1 - ∑ x ∈ range 256, ∑ x_1 ∈ range 256, (f x * if x < 128 then Rw x x_1 else 0) * f x_1  ⊢ ∑ i ∈ range 256, ∑ j ∈ range 256, f i * Pi0 i j * f j + ∑ i ∈ range 256, ∑ i_1 ∈ range 256, (f i * if i < 128 then Rw i i_1 else 0) * f i_1 ≤ 0 -/ linarith only [this]

end Numerics
end
end

section -- S.Proc

noncomputable section
namespace Numerics
set_option maxHeartbeats 400000
open Finset Gen
variable {L N w k i : ℕ} {η ζ : Vec} {S : Finset ℕ}
def ind (η : Vec) (w : ℕ) : ℝ := if w=0 then 1 else (if w%2=1 then 2*η 0 else 1-η 0)*ind (fun i => η (i+1)) (w/2)
@[simp] lemma ind0 : ind η 0 = 1 := by rw [ind]; /-> ⊢ (if 0 = 0 then 1 else (if 0 % 2 = 1 then 2 * η 0 else 1 - η 0) * ind (fun i => η (i + 1)) (0 / 2)) = 1 -/ rfl
lemma ind1 : ind η 1 = 2*η 0 := by rw [ind]; /-> ⊢ (if 1 = 0 then 1 else (if 1 % 2 = 1 then 2 * η 0 else 1 - η 0) * ind (fun i => η (i + 1)) (1 / 2)) = 2 * η 0 -/ simp
def hopv (k : ℕ) (η : Vec) (i : ℕ) := η i+η k*(1-η (k+1))*(dl i (k+1)-dl i k)
def upv (c : ℝ) (η : Vec) (i : ℕ) := η i+c*dl i 0
def gen (L : ℕ) (F : Vec → ℝ) (η : Vec) := ∑ k<L, (F (hopv k η)-F η)
def Loc (L : ℕ) (F : Vec → ℝ) := ∀ η ζ, (∀ i<L, η i = ζ i) → F η = F ζ
lemma ind_loc (h : w<2^L) : Loc L (ind · w) := by
  induction L generalizing w with
  --> h : w < 2 ^ 0  ⊢ Loc 0 fun x => ind x w
  | zero => simp [Loc, show w=0 from om!]
  --> ih : ∀ {w : ℕ}, w < 2 ^ L → Loc L fun x => ind x w;  h : w < 2 ^ (L + 1)
  --> ⊢ Loc (L + 1) fun x => ind x w
  | succ L ih => intro a b H; beta_reduce; unfold ind; rw [H 0 om!]; congr 2; /-> a b : Vec;  H : ∀ i < L + 1, a i = b i  ⊢ ind (fun i => a (i + 1)) (w / 2) = ind (fun i => b (i + 1)) (w / 2) -/ exact ih om! _ _ fun i _ => H _ om!
lemma ind_big (h : 2^L ≤ w) (H : ∀ i, L ≤ i → η i = 0) : ind η w = 0 := by
  fun_induction ind η w generalizing L with
  --> h : 2 ^ L ≤ 0;  H : ∀ (i : ℕ), L ≤ i → η✝ i = 0  ⊢ 1 = 0
  | case1 => simp at h
  | case2 η w _ ih =>
    --> h✝ : ¬w = 0
    --> ih : ∀ {L : ℕ}, 2 ^ L ≤ w / 2 → (∀ (i : ℕ), L ≤ i → (fun i => η (i + 1)) i = 0) → ind (fun i => η (i + 1)) (w / 2) = 0
    --> ⊢ (if w % 2 = 1 then 2 * η 0 else 1 - η 0) * ind (fun i => η (i + 1)) (w / 2) = 0
    by_cases k : w=1
    --> k : w = 1
    · simp [k,H 0 (by have := @Nat.lt_two_pow_self L; /-> this : L < 2 ^ L  ⊢ L ≤ 0 -/ omega)]
    --> k : ¬w = 1
    rw [@ih (L-1) (by cases L <;> simp <;> omega) fun i _ => H _ om!, mul_zero]
lemma gen_ind (h : w<2^L) (H : ∀ i, η i = 0 ∨ η i = 1) : gen L (ind · w) η = ap (2*2^L) Hm (ind η) w := by
  induction L generalizing w η with
  --> h : w < 2 ^ 0  ⊢ gen 0 (fun x => ind x w) η = ap (2 * 2 ^ 0) Hm (ind η) w
  | zero => simp [gen,ap,Hm0, show w=0 from om!]
  | succ L ih =>
    --> ih : ∀ {w : ℕ} {η : Vec}, w < 2 ^ L → (∀ (i : ℕ), η i = 0 ∨ η i = 1) → gen L (fun x => ind x w) η = ap (2 * 2 ^ L) Hm (ind η) w
    --> h : w < 2 ^ (L + 1)  ⊢ gen (L + 1) (fun x => ind x w) η = ap (2 * 2 ^ (L + 1)) Hm (ind η) w
    by_cases z : w=0
    --> z : w = 0
    · simp [gen,ap,Hm0,z]
    --> z : ¬w = 0
    rw [ap_Hm, ap_hm om!, gen, sum_range_succ', add_comm]; congr 1
    --> ⊢ ind (hopv 0 η) w - ind η w = (dl (w % 4) 2 - dl (w % 4) 1) * (ind η (4 * (w / 4) + 1) - dl (w / 4) 0 * ind η (4 * (w / 4) + 3) / 2)
    · have I (η w) : ind η w = if w=0 then 1 else (if w%2=1 then 2*η 0 else 1-η 0)*if w/2=0 then 1 else (if w/2%2=1 then 2*η 1 else 1-η 1)*ind (fun i => η (i+2)) (w/4) := by
        rw [ind, ind, Nat.div_div_eq_div_mul]
      clear ih h; obtain ⟨a,u,hu,rfl⟩ := dm 4 w
      --> a u : ℕ;  hu : u < 4;  z : ¬4 * a + u = 0
      --> ⊢ ind (hopv 0 η) (4 * a + u) - ind η (4 * a + u) = (dl ((4 * a + u) % 4) 2 - dl ((4 * a + u) % 4) 1) * (ind η (4 * ((4 * a + u) / 4) + 1) - dl ((4 * a + u) / 4) 0 * ind η (4 * ((4 * a + u) / 4) + 3) / 2)
      obtain rfl|_ := a.eq_zero_or_pos <;> interval_cases u <;> so [I η,I (hopv 0 η),dv,md] <;> simp [hopv,dl] <;> grind [H 0,H 1]
    --> ⊢ ∑ k ∈ range L, (ind (hopv (k + 1) η) w - ind η w) = ap (2 ^ (L + 1)) Hm (fun v => ind η (2 * v + w % 2)) (w / 2)
    trans (if w%2=1 then 2*η 0 else 1-η 0)*gen L (ind · (w/2)) fun i => η (i+1)
    --> ⊢ … = (if w % 2 = 1 then 2 * η 0 else 1 - η 0) * gen L (fun x => ind x (w / 2)) fun i => η (i + 1)
    · rw [gen,mul_sum]; refine sC fun k _ => ?_
      --> k : ℕ;  x✝ : k < L
      --> ⊢ ind (hopv (k + 1) η) w - ind η w = … * (ind (hopv k fun i => η (i + 1)) (w / 2) - ind (fun i => η (i + 1)) (w / 2))
      rw [ind, ind.eq_1 η, if_neg z, if_neg z, mul_sub]; unfold hopv; simp [dl]
    --> ⊢ ((if w % 2 = 1 then 2 * η 0 else 1 - η 0) * gen L (fun x => ind x (w / 2)) fun i => η (i + 1)) = …
    rw [ih om! fun _ => H _, pow_succ', ap, mul_sum]; refine sC fun v _ => ?_
    --> v : ℕ;  x✝ : v < 2 * 2 ^ L
    --> ⊢ … * (Hm (w / 2) v * ind (fun x => η (x + 1)) v) = Hm (w / 2) v * (fun v => ind η (2 * v + w % 2)) v
    by_cases k : v=0
    --> k : v = 0
    · simp [k,Hm0']
    --> k : ¬v = 0
    so [ind.eq_1 η,dv,md]; /-> ⊢ … = Hm (w / 2) v * ((if w % 2 = 1 then 2 * η 0 else 1 - η 0) * ind (fun x => η (x + 1)) v) -/ ring
def inds (w : ℕ) (η : Vec) := ind η w-7/8*dl w 1
def Cfg (L : ℕ) (η : Vec) := ∀ i, η i = 0 ∨ η i = 1 ∧ i<L
lemma Cm_ind (hL : 1<L) (h : w<2^L) (H : Cfg L η) (hk : k<4) : ap (2^L) (Cm k) (inds · η) w =
    if k=0 then inds w η else if k=1 then (1-η 0)*inds w η else if k=2 then (1-η 0)*inds w (upv 1 η)/2 else gen L (inds w) η/32 := by
  have : 2^2 ∣ 2^L := pow_dvd_pow 2 hL
  obtain rfl|rfl|hk : k=0 ∨ k=3 ∨ k=1 ∨ k=2 := om!
  --> ⊢ ap (2 ^ L) (Cm 0) (fun x => inds x η) w = if 0 = 0 then inds w η else if 0 = 1 then (1 - η 0) * inds w η else if 0 = 2 then (1 - η 0) * inds w (upv 1 η) / 2 else gen L (inds w) η / 32
  · exact sdl h _
  --> ⊢ ap (2 ^ L) (Cm 3) (fun x => inds x η) w = if 3 = 0 then inds w η else if 3 = 1 then (1 - η 0) * inds w η else if 3 = 2 then (1 - η 0) * inds w (upv 1 η) / 2 else gen L (inds w) η / 32
  · have A := gen_ind h fun i => (H i).imp_right (·.1)
    --> A : gen L (fun x => ind x w) η = ap (2 * 2 ^ L) Hm (ind η) w
    rw [ap, sCut (2^L) om! fun v _ h => by rw [ind_big h fun i _ => (H i).resolve_right om!, mul_zero]] at A
    --> A : gen L (fun x => ind x w) η = ∑ i ∈ range (2 ^ L), Hm w i * ind η i
    so [gen,inds,sub_sub_sub_cancel_right,ap,Cm] at A ⊢
    --> A : ∑ i ∈ range L, (ind (hopv i η) w - ind η w) = ∑ i ∈ range (2 ^ L), Hm w i * ind η i
    --> ⊢ ∑ v ∈ range (2 ^ L), (Hm w v + sh w v) / 32 * (ind η v - 7 / 8 * dl v 1) = (∑ k ∈ range L, (ind (hopv k η) w - ind η w)) / 32
    simp only [A,div_mul_eq_mul_div,← sum_div,add_mul,mul_sub,sum_add_distrib,sum_sub_distrib]
    --> ⊢ (∑ x ∈ range (2 ^ L), Hm w x * ind η x + ∑ x ∈ range (2 ^ L), sh w x * ind η x) / 32 - (∑ x ∈ range (2 ^ L), Hm w x * (7 * dl x 1 / 8) + ∑ x ∈ range (2 ^ L), sh w x * (7 * dl x 1 / 8)) / 32 = (∑ i ∈ range (2 ^ L), Hm w i * ind η i) / 32
    rw [sOne (f:=fun i => Hm w i*(7*dl i 1/8)) 1 om! fun _ _ h => by simp [dl0 h]]; simp [sh,dl,Hm1]; /-> ⊢ (… + 7 / 8 * ((if w = 2 then 1 else 0) - if w = 1 then 1 else 0)) / 32 - ((if w = 2 then 1 else 0) - if w = 1 then 1 else 0) * (7 / 8) / 32 = … -/ ring
  rw [ap_blk 2 om! om! fun v h => by obtain rfl|rfl := hk <;> simp [Cm,dl0 h], s2]
  --> ⊢ Cm k w (2 * (w / 2) + 0) * inds (2 * (w / 2) + 0) η + Cm k w (2 * (w / 2) + 1) * inds (2 * (w / 2) + 1) η = …
  obtain ⟨a,u,hu,rfl⟩ := dm 2 w; have := H 0
  --> a u : ℕ;  hu : u < 2;  h : 2 * a + u < 2 ^ L;  this : η 0 = 0 ∨ η 0 = 1 ∧ 0 < L
  --> ⊢ Cm k (2 * a + u) (2 * ((2 * a + u) / 2) + 0) * inds (2 * ((2 * a + u) / 2) + 0) η + Cm k (2 * a + u) (2 * ((2 * a + u) / 2) + 1) * inds (2 * ((2 * a + u) / 2) + 1) η = if k = 0 then inds (2 * a + u) η else if k = 1 then (1 - η 0) * inds (2 * a + u) η else if k = 2 then (1 - η 0) * inds (2 * a + u) (upv 1 η) / 2 else gen L (inds (2 * a + u)) η / 32
  obtain rfl|rfl := hk <;> obtain rfl|_ := a.eq_zero_or_pos <;> interval_cases u <;>
    so [Cm,inds,ind.eq_1 η,ind.eq_1 (upv 1 η),dv,md,pp,up,zz,dl0,dl1] <;> simp [upv,dl] <;> grind
open Problem
def ηL (L : ℕ) (S : Finset ℕ) (k : ℕ) : ℝ := if k<L ∧ L-k ∉ S then 1 else 0
def ηR (L : ℕ) (S : Finset ℕ) (k : ℕ) : ℝ := if k<L ∧ L+1+k ∈ S then 1 else 0
lemma cfgs (L S) : Cfg L (ηL L S) ∧ Cfg L (ηR L S) := by unfold Cfg ηL ηR; /-> ⊢ (∀ (i : ℕ), (if i < L ∧ L - i ∉ S then 1 else 0) = 0 ∨ (if i < L ∧ L - i ∉ S then 1 else 0) = 1 ∧ i < L) ∧ ∀ (i : ℕ), (if i < L ∧ L + 1 + i ∈ S then 1 else 0) = 0 ∨ (if i < L ∧ L + 1 + i ∈ S then 1 else 0) = 1 ∧ i < L -/ grind
def gen2 (L : ℕ) (F G : Vec → ℝ) (η ζ : Vec) := gen L F η*G ζ+(F (upv ((1-η 0)*(1-ζ 0)) η)*G (upv ((1-η 0)*(1-ζ 0)) ζ)-F η*G ζ)/3+F η*gen L G ζ
lemma stat2 {p F G} (h : Stationary L p) (hL : 1<L) (f : Loc L F) (g : Loc L G) : ∑ S ∈ states L, p S*gen2 L F G (ηL L S) (ηR L S) = 0 := by
  refine (sum_congr rfl fun S hS => ?_).trans (h.2.2 fun S => F (ηL L S)*G (ηR L S))
  --> S : Finset ℕ;  hS : S ∈ states L
  --> ⊢ p S * gen2 L F G (ηL L S) (ηR L S) = ∑ b ∈ range (2 * L + 1), p S * rate L b * (F (ηL L (hop L b S)) * G (ηR L (hop L b S)) - F (ηL L S) * G (ηR L S))
  replace hS : 2*L+1 ∉ S := fun h => by simpa using mem_powerset.1 hS h
  have M (b x) : x ∈ hop L b S ↔ if (b=0 ∨ b ∈ S) ∧ b+1 ∉ S then x ≠ 2*L+1 ∧ (x=b+1 ∨ x ≠ b ∧ x ∈ S) else x ∈ S := by unfold hop; /-> ⊢ (x ∈ if (b = 0 ∨ b ∈ S) ∧ b + 1 ∉ S then (insert (b + 1) (S.erase b)).erase (2 * L + 1) else S) ↔ … -/ split_ifs <;> simp
  simp only [mul_assoc,← mul_sum]; congr 1
  --> ⊢ gen2 L F G (ηL L S) (ηR L S) = ∑ i ∈ range (2 * L + 1), rate L i * (F (ηL L (hop L i S)) * G (ηR L (hop L i S)) - F (ηL L S) * G (ηR L S))
  rw [show 2*L+1 = L+1+L from om!, sum_range_add, sum_range_succ, ← sum_range_reflect, gen2, gen, gen, sum_mul, mul_sum]
  refine congrArg₂ _ (congrArg₂ _ (sC fun k hk => ?_) ?_) (sC fun k hk => ?_)
  on_goal 3 => rw [f (ηL L (hop ..)) (ηL L S), g (ηR L (hop ..)) (hopv k (ηR L S))]; so [rate]; /-> k : ℕ;  hk : k < L  ⊢ F (ηL L S) * (G (hopv k (ηR L S)) - G (ηR L S)) = 1 * (F (ηL L S) * G (hopv k (ηR L S)) - F (ηL L S) * G (ηR L S)) -/ ring
  on_goal 2 => rw [f (upv _ _) (ηL L (hop L L S)), g (upv _ _) (ηR L (hop L L S))]; so [rate]; /-> ⊢ (F (ηL L (hop L L S)) * G (ηR L (hop L L S)) - F (ηL L S) * G (ηR L S)) / 3 = 1 / 3 * (F (ηL L (hop L L S)) * G (ηR L (hop L L S)) - F (ηL L S) * G (ηR L S)) -/ ring
  --> k : ℕ;  hk : k < L
  --> ⊢ (F (hopv k (ηL L S)) - F (ηL L S)) * G (ηR L S) = rate L (L - 1 - k) * (F (ηL L (hop L (L - 1 - k) S)) * G (ηR L (hop L (L - 1 - k) S)) - F (ηL L S) * G (ηR L S))
  on_goal 1 => rw [f (ηL L (hop ..)) (hopv k (ηL L S)), g (ηR L (hop ..)) (ηR L S)]; so [rate]; /-> ⊢ … = 1 * (F (hopv k (ηL L S)) * G (ηR L S) - F (ηL L S) * G (ηR L S)) -/ ring
  --> ⊢ ∀ i < L, ηR L (hop L (L - 1 - k) S) i = ηR L S i
  all_goals intro i hi; simp only [hopv,upv,ηL,ηR,dl,M]; clear M; grind (splits := 40)
lemma moments {p} (h : Stationary L p) (hL : 1<L) : ∃ v : Mat, v 0 0 = 1 ∧ (∀ a<2^L, ∀ b<2^L, GG (2^L) v a b = 0) ∧
    (∑ S ∈ states L, if 1 ∈ S then 0 else p S) = ∑ a<2, ∑ b<2, zz a*zz b/3*v a b := by
  refine ⟨fun a b => ∑ S ∈ states L, p S*inds a (ηL L S)*inds b (ηR L S),by simp [inds,dl,h.2.1],fun a ha b hb => ?_,?_⟩
  --> a : ℕ;  ha : a < 2 ^ L;  b : ℕ;  hb : b < 2 ^ L
  --> ⊢ GG (2 ^ L) (fun a b => ∑ S ∈ states L, p S * inds a (ηL L S) * inds b (ηR L S)) a b = 0
  · have l {a} (h : a<2^L) : Loc L (inds a) := fun _ _ k => congrArg (·-_) (ind_loc h _ _ k)
    rw [← stat2 h hL (l ha) (l hb), GG]; sout; rw [sum_comm_cycle]; refine sum_congr rfl fun S _ => ?_
    --> S : Finset ℕ;  x✝ : S ∈ states L
    --> ⊢ ∑ x ∈ range (2 ^ L), ∑ y ∈ range (2 ^ L), Gm a b x y * (p S * inds x (ηL L S) * inds y (ηR L S)) = p S * gen2 L (inds a) (inds b) (ηL L S) (ηR L S)
    obtain ⟨A,B⟩ := cfgs L S; generalize ηL L S = η, ηR L S = ζ at *
    --> η ζ : ℕ → ℝ;  A : Cfg L η;  B : Cfg L ζ
    --> ⊢ ∑ x ∈ range (2 ^ L), ∑ y ∈ range (2 ^ L), Gm a b x y * (p S * inds x η * inds y ζ) = p S * gen2 L (inds a) (inds b) η ζ
    trans p S*∑ k<4, g3 k/3*ap (2^L) (Cm k) (inds · η) a*ap (2^L) (Cm (bar k)) (inds · ζ) b
    --> ⊢ … = p S * ∑ k ∈ range 4, g3 k / 3 * ap (2 ^ L) (Cm k) (fun x => inds x η) a * ap (2 ^ L) (Cm (bar k)) (fun x => inds x ζ) b
    · unfold Gm ap; /-> ⊢ ∑ x ∈ range (2 ^ L), ∑ y ∈ range (2 ^ L), (∑ k ∈ range 4, g3 k / 3 * Cm k a x * Cm (bar k) b y) * (p S * inds x η * inds y ζ) = p S * ∑ k ∈ range 4, (g3 k / 3 * ∑ v ∈ range (2 ^ L), Cm k a v * (fun x => inds x η) v) * ∑ v ∈ range (2 ^ L), Cm (bar k) b v * (fun x => inds x ζ) v -/ sring
    --> ⊢ p S * ∑ k ∈ range 4, g3 k / 3 * ap (2 ^ L) (Cm k) (fun x => inds x η) a * ap (2 ^ L) (Cm (bar k)) (fun x => inds x ζ) b = p S * gen2 L (inds a) (inds b) η ζ
    simp [s4,bar,g3,Cm_ind hL ha A,Cm_ind hL hb B,gen2]; left
    --> ⊢ 96 / 3 * inds a η * (gen L (inds b) ζ / 32) + -1 / 3 * ((1 - η 0) * inds a η) * ((1 - ζ 0) * inds b ζ) + 4 / 3 * ((1 - η 0) * inds a (upv 1 η) / 2) * ((1 - ζ 0) * inds b (upv 1 ζ) / 2) + 96 / 3 * (gen L (inds a) η / 32) * inds b ζ = gen L (inds a) η * inds b ζ + (inds a (upv ((1 - η 0) * (1 - ζ 0)) η) * inds b (upv ((1 - η 0) * (1 - ζ 0)) ζ) - inds a η * inds b ζ) / 3 + inds a η * gen L (inds b) ζ
    have this (η) : upv 0 η = η := by ext; /-> ⊢ upv 0 η x✝ = η x✝ -/ simp [upv]
    obtain a|⟨a,-⟩ := A 0 <;> obtain b|⟨b,-⟩ := B 0 <;> simp [a,b,this] <;> ring
  --> ⊢ … = ∑ a ∈ range 2, ∑ b ∈ range 2, zz a * zz b / 3 * (fun a b => ∑ S ∈ states L, p S * inds a (ηL L S) * inds b (ηR L S)) a b
  rw [← add_zero (Finset.sum ..)]; nth_rw 2 [← stat2 (F:=fun η => ∑ i<L, η i) (G:=1) h hL (fun _ _ => sC) fun _ _ _ => rfl]
  --> ⊢ … + ∑ S ∈ states L, p S * gen2 L (fun η => ∑ i ∈ range L, η i) 1 (ηL L S) (ηR L S) = …
  simp only [s2]; sout; refine sum_congr rfl fun S _ => ?_
  --> S : Finset ℕ;  x✝ : S ∈ states L
  --> ⊢ (if 1 ∈ S then 0 else p S) + … = zz 0 * zz 0 / 3 * (p S * inds 0 (ηL L S) * inds 0 (ηR L S)) + zz 0 * zz 1 / 3 * (p S * inds 0 (ηL L S) * inds 1 (ηR L S)) + (zz 1 * zz 0 / 3 * (p S * inds 1 (ηL L S) * inds 0 (ηR L S)) + zz 1 * zz 1 / 3 * (p S * inds 1 (ηL L S) * inds 1 (ηR L S)))
  rw [gen2, gen, sOne (L-1) om! fun k hk _ => by simp [hopv,sum_add_distrib,← mul_sum,dl,hk, show k+1<L from om!]]
  --> ⊢ (if 1 ∈ S then 0 else p S) + p S * ((∑ i ∈ range L, hopv (L - 1) (ηL L S) i - ∑ i ∈ range L, ηL L S i) * 1 (ηR L S) + ((∑ i ∈ range L, upv ((1 - ηL L S 0) * (1 - ηR L S 0)) (ηL L S) i) * 1 (upv ((1 - ηL L S 0) * (1 - ηR L S 0)) (ηR L S)) - (∑ i ∈ range L, ηL L S i) * 1 (ηR L S)) / 3 + (∑ i ∈ range L, ηL L S i) * gen L 1 (ηR L S)) = …
  have : 0<L := om!
  simp [gen,hopv,upv,sum_add_distrib,← mul_sum,dl,inds,ind1,zz,Nat.sub_add_cancel this,this,ηL.eq_1 L S L,ηL.eq_1 L S (L-1),Nat.sub_sub_self this]
  --> ⊢ (if 1 ∈ S then 0 else p S) + p S * ((if 1 ∈ S then 0 else -1) + (1 - ηL L S 0) * (1 - ηR L S 0) / 3) = 9 / 16 * (9 / 16) / 3 * p S + 9 / 16 * (-1 / 2) / 3 * (p S * (2 * ηR L S 0 - 7 / 8)) + (-1 / 2 * (9 / 16) / 3 * (p S * (2 * ηL L S 0 - 7 / 8)) + -1 / 2 * (-1 / 2) / 3 * (p S * (2 * ηL L S 0 - 7 / 8) * (2 * ηR L S 0 - 7 / 8)))
  split_ifs <;> ring
lemma exStat (L) : ∃ p, Stationary L p := …  -- left out, as it's proved elsewhere
lemma value_mem {a b : ℝ} (n) (h : ∀ L ≥ n, ∀ p, Stationary L p → a*(∑ S ∈ states L, if 1 ∈ S then 0 else p S) ≤ b) : a*value ≤ b := by
  have C : IsCompact (Set.Icc 0 1 ∩ {x | a*x ≤ b}) := isCompact_Icc.inter_right (isClosed_le (by fun_prop) (by fun_prop))
  have E : ∀ᶠ L in .atTop, current L ∈ Set.Icc 0 1 ∩ {x | a*x ≤ b} := by
    filter_upwards [Filter.eventually_ge_atTop n] with L hL
    --> L : ℕ;  hL : n ≤ L
    obtain ⟨p,hp⟩ := exStat L
    --> p : Finset ℕ → ℝ;  hp : Stationary L p
    suffices k : _ from closure_minimal k C.isClosed (csSup_mem_closure (by exact ⟨_,p,hp,rfl⟩) (C.bddAbove.mono k))
    --> ⊢ {j | ∃ p, Stationary L p ∧ j = ∑ S ∈ states L, if 1 ∈ S then 0 else p S} ⊆ Set.Icc 0 1 ∩ {x | a * x ≤ b}
    rintro _ ⟨p,hp,rfl⟩; have := hp.1
    --> hp✝ : Stationary L p✝;  this : ∀ (S : Finset ℕ), 0 ≤ p S
    --> ⊢ (∑ S ∈ states L, if 1 ∈ S then 0 else p S) ∈ Set.Icc 0 1 ∩ {x | a * x ≤ b}
    exact ⟨⟨sum_nonneg (by grind),(sum_le_sum (by grind)).trans_eq hp.2.1⟩,h L hL p hp⟩
  exact (C.isClosed.mem_of_mapClusterPt (MapClusterPt.limsup (Filter.isCoboundedUnder_le_of_eventually_le _ (E.mono fun _ h => h.1.1)) ⟨1,E.mono fun _ h => h.1.2⟩) E).2

end Numerics
end
end

section -- S.Root

noncomputable section
namespace Numerics
set_option maxHeartbeats 400000
open Finset Gen
variable {T : ℕ → ℕ} {s t p x i j k l n a b c g u w : ℕ} {y z : Vec}
def LM (T : ℕ → ℕ) (s c g i : ℕ) := if g<3 then (if c%4=g ∨ g=2 ∧ c%4<3 then OpT T (LO s g (c%4)) i (c/4) else 0) else if c%4=3 ∧ c/4<4 ∧ i=c/4 then rt s i else 0
def pr (s : ℕ) (y F : Mat) := ∑ g<4, ∑ i<χ s 7, y g i*F g i
variable [S : Static]
lemma sketch (h : s<2) : okSketch s = 1 := (ok S.h).2.2.2.2.2.1 s h
lemma ch67 (h : s<2) : ch s 6 = ch s 7 := (ok (ok (sketch h)).1).1
def Tgt (T : ℕ → ℕ) (s b i j : ℕ) := if 2<b then OutT T (HJ s (b-3)) i j else 2*LinT T (16*DJ (vr s b) (rx b)+9) i j+
  if b=2 then LinT T (EL (4+s) 6 15) i j else ms (4+s) 6 b*EN T (4+s) 6 (16*b) i j
def yL (T : ℕ → ℕ) (s : ℕ) (y : Mat) (g k c : ℕ) := ∑ i<χ s 7, y g i*OpT T (LO s g k) i c
lemma factor (R : Run s T) (hs : s<2) (F : okFactor T s = 1) (y : Mat) (b) (hb : b<5) :
    |∑ k<nk (b%3), ∑ c<χ s 7, yL T s y (min b 2) (gk (b%3) k) c*yL T s y (b%3) (gk (b%3) k) c-
      bil (χ s 7) (χ s 7) (Tgt T s b) (y (min b 2)) (y (b%3))| ≤ 4*A1 (vr s b) (rx b) (y (min b 2))*A1 (vr s (b%3)) (rx (b%3)) (y (b%3)) := by
  have e (b) : ch (vr s b) (rx b) = ch s 7 := by rw [ch_mod (w:=s) (by unfold vr; grind)]; unfold rx; split_ifs; rfl; /-> h✝ : ¬b < 2  ⊢ ch s 6 = ch s 7 -/ exact ch67 hs
  obtain ⟨h1,h2,h3,h4,h5,h6⟩ := ok ((ok (ok (sketch hs)).1).2.1 b hb)
  --> h1 : okJob s (LJ s b) (ch s 7) (ch s 7) (ch s 7) = 1;  h2 : LJ s b % 16 = if b < 3 then 1 else 0
  --> h3 : ns (LJ s b) = nk (b % 3);  h4 : okDiff s b = 1
  --> h5 : okOp s (DO s b) (ch s 7) (ch s 7) (ro s b) (ro s (b % 3)) = 1
  --> h6 : ∀ k < nk (b % 3), jB (LJ s b) k = LO s (min b 2) (gk (b % 3) k) ∧ jA (LJ s b) k = LO s (b % 3) (gk (b % 3) k)
  rw [show bil (χ s 7) (χ s 7) = bil (χ (vr s b) (rx b)) (χ (vr s (b%3)) (rx (b%3))) by rw [e,e]]
  --> ⊢ |… - bil (32 * ch (vr s b) (rx b)) (32 * ch (vr s (b % 3)) (rx (b % 3))) (Tgt T s b) (y (min b 2)) (y (b % 3))| ≤ …
  refine le_trans (le_of_eq (congrArg (|·-_|) ?_)) (bil_near (A := fun i j => ∑ k<ns (LJ s b), ∑ c<χ s 7, OpT T (jB (LJ s b) k) i c*OpT T (jA (LJ s b) k) j c) _ _ fun i hi j hj => ?_)
  --> ⊢ … = bil (32 * ch (vr s b) (rx b)) … (fun i j => ∑ k ∈ range (ns (LJ s b)), ∑ c ∈ range (32 * ch s 7), OpT T (jB (LJ s b) k) i c * OpT T (jA (LJ s b) k) j c) (y (min b 2)) (y (b % 3))
  · so [h3,h6,yL,bil,e]; sring
  --> i : ℕ;  hi : i < 32 * ch (vr s b) (rx b);  j : ℕ;  hj : j < 32 * ch (vr s (b % 3)) (rx (b % 3))
  --> ⊢ |∑ k ∈ range (ns (LJ s b)), ∑ c ∈ range (32 * ch s 7), OpT T (jB (LJ s b) k) i c * OpT T (jA (LJ s b) k) j c - Tgt T s b i j| ≤ 4 * (wO (vr s b) (rx b) i * wO (vr s (b % 3)) (rx (b % 3)) j)
  rw [e] at hi hj
  --> hi : i < 32 * ch s 7;  hj : j < 32 * ch s 7
  have E := same_ok T (ok h4) i j
  have A := R.op h5 hi hj
  --> A : |OpT T (DO s b) i j - LinT T (oL (DO s b)) i j| ≤ wv (ro s b + i / 32) * wv (ro s (b % 3) + j / 32)
  have B := (single_le_sum (fun _ _ => pos!) (mem_range.2 (om! : j%32<32))).trans (l1_ok.trans (ok F b hb i hi (j/32) om!))
  --> B : |OpT T (DO s b) i (32 * (j / 32) + j % 32)| * ↑(RW (32 * 0 + (32 * (j / 32) + j % 32))) ≤ 3 * (wv (ro s b + i / 32) * wv (ro s (b % 3) + j / 32))
  grw [Nat.div_add_mod, ← RW_ge] at B
  --> B : |OpT T (DO s b) i j| * 1 ≤ 3 * (wv (ro s b + i / 32) * wv (ro s (b % 3) + j / 32))
  have C : LinT T (16*LJ s b+if b<3 then 9 else 1) i j = ∑ k<ns (LJ s b), ∑ c<χ s 7, OpT T (jB (LJ s b) k) i c*OpT T (jA (LJ s b) k) j c := by
    split_ifs at h2 ⊢
    --> h✝ : b < 3;  h2 : LJ s b % 16 = 1  ⊢ LinT T (16 * LJ s b + 9) i j = …
    · rw [LinS]; split_ifs
      --> h✝ : i < j  ⊢ OutT T (LJ s b) j i = …
      · rw [R.job h1 hj hi (need0 om!)]; so [h6, show min b 2 = b%3 from om!]; /-> ⊢ ∑ i_1 ∈ range (ns (LJ s b)), ∑ i_2 ∈ range (32 * ch s 7), OpT T (LO s (b % 3) (gk (b % 3) i_1)) j i_2 * OpT T (LO s (b % 3) (gk (b % 3) i_1)) i i_2 = ∑ i_1 ∈ range (ns (LJ s b)), ∑ i_2 ∈ range (32 * ch s 7), OpT T (LO s (b % 3) (gk (b % 3) i_1)) i i_2 * OpT T (LO s (b % 3) (gk (b % 3) i_1)) j i_2 -/ sperm
      --> h✝ : ¬i < j  ⊢ OutT T (LJ s b) i j = …
      exact R.job h1 hi hj (need0 om!)
    --> h✝ : ¬b < 3;  h2 : LJ s b % 16 = 0  ⊢ LinT T (16 * LJ s b + 1) i j = …
    rw [LinN, R.job h1 hi hj (need0 om!)]
  have : LinT T (16*LJ s b+if b<3 then 9 else 1) i j-Tgt T s b i j = LinT T (oL (DO s b)) i j := by
    clear * - E hb hs; interval_cases b <;> simp [sum_range_succ,dl,Tgt,LinN,EN,dk,dL,vB,vr,rx,show 4+s≠6 from om!] at E ⊢ <;> linarith
  unfold ro at A B
  --> A : … ≤ wv (WO (vr s b) (rx b) + i / 32) * wv (WO (vr s (b % 3)) (rx (b % 3)) + j / 32)
  --> B : |OpT T (DO s b) i j| * 1 ≤ 3 * (wv (WO (vr s b) (rx b) + i / 32) * wv (WO (vr s (b % 3)) (rx (b % 3)) + j / 32))
  rw [← C, this]; /-> ⊢ |LinT T (oL (DO s b)) i j| ≤ 4 * (wO (vr s b) (rx b) i * wO (vr s (b % 3)) (rx (b % 3)) j) -/ linarith only [A, B, mul_le_mul (wr_ge (WO (vr s b) (rx b)) i) (wr_ge (WO (vr s (b%3)) (rx (b%3))) j) (wv_pos _).le (wr_pos ..).le, abs_sub_abs_le_abs_sub (LinT T (oL (DO s b)) i j) (OpT T (DO s b) i j), abs_sub_comm (LinT T (oL (DO s b)) i j) (OpT T (DO s b) i j)]
lemma edge (R : Run s T) (hs : s<2) (y z) (g) (hg : g<2) : |bil (χ s 6) (χ s 7) (OutT T (HJ s g)) y z-
    ∑ u<2, ∑ a<4, Hc s g u a*bil (χ s 7) (χ s 7) (EN T (4+s) 6 (16*g+a)) z (Bt s 6 y u)| ≤ 1*A1 s 6 y*A1 (4+s) 7 z := by
  obtain ⟨h1,h2,h3,-⟩ := ok ((ok (ok (sketch hs)).1).2.2 g hg)
  --> h1 : HJ s g % 16 = 0;  h2 : okSide s 6 (HJ s g) (ch s 7) (WO (4 + s) 7) = 1
  --> h3 : ∀ u < 2, okEdge s g u = 1
  nth_rw 2 [@ch_mod s (4+s) om!]
  --> ⊢ |bil (32 * ch s 6) (32 * ch (4 + s) 7) (OutT T (HJ s g)) y z - …| ≤ 1 * A1 s 6 y * A1 (4 + s) 7 z
  refine le_trans (le_of_eq (congrArg (|_-·|) ?_)) (bil_near (B := fun i j => BB s 6 (fun u k => ∑ a<4, Hc s g u a*EN T (4+s) 6 (16*g+a) j k) i) _ _ fun i hi j hj => ?_)
  --> ⊢ … = bil (32 * ch s 6) (32 * ch (4 + s) 7) (fun i j => BB s 6 (fun u k => ∑ a ∈ range 4, Hc s g u a * EN T (4 + s) 6 (16 * g + a) j k) i) y z
  · simp only [@ch_mod (4+s) s om!]; unfold bil BB Bt; /-> ⊢ ∑ u ∈ range 2, ∑ a ∈ range 4, Hc s g u a * ∑ i ∈ range (32 * ch s 7), ∑ j ∈ range (32 * ch s 7), z i * EN T (4 + s) 6 (16 * g + a) i j * ∑ i ∈ range (32 * ch s 6), y i * Bm s 6 u i j = ∑ i ∈ range (32 * ch s 6), ∑ j ∈ range (32 * ch s 7), y i * (fun i j => ∑ u ∈ range 2, ∑ k ∈ range (32 * ch s (6 + 1)), Bm s 6 u i k * … u k) i j * z j -/ sring
  --> i : ℕ;  hi : i < 32 * ch s 6;  j : ℕ;  hj : j < 32 * ch (4 + s) 7
  --> ⊢ |OutT T (HJ s g) i j - BB s 6 (fun u k => ∑ a ∈ range 4, Hc s g u a * EN T (4 + s) 6 (16 * g + a) j k) i| ≤ 1 * (wO s 6 i * wO (4 + s) 7 j)
  refine (side R (at6 hs) (NS_gt.trans' om!) h2 hi (@ch_mod (4+s) s om! ▸ hj) (need0 om!) _ 0 le_rfl fun u hu k _ => ?_).trans (by nlinarith only [wr_ge (WO (4+s) 7) j, wr_pos (WO s 6) i])
  --> u : ℕ;  hu : u < 2;  k : ℕ;  x✝ : k < 32 * ch s (6 + 1)
  --> ⊢ |LinT T (inL (HJ s g) u) j k - …| ≤ 0 * wv (WI s 6 + k / 32)
  have E := same_ok T (ok (h3 u hu)) j k
  --> E : ∑ a ∈ range 13, (if a = 12 then 1 else -Hc s g u (a % 4) * if a < 8 then 1 else dk (4 + s) (a % 4)) * LinT T (if a = 12 then inL (HJ s g) u else if a < 4 then EL (4 + s) 7 a else if a < 8 then nL (4 + s) 6 (16 * g + a % 4) else dL (4 + s) 7 (a % 4)) j k = 0
  simp [sum_range_succ,EN] at E ⊢; linarith only [E]
variable [Len]
def FF (s t g i : ℕ) := if g=3 then (if t<4 then dl t i else 0) else if t<4 then 0 else if g=2 then OU s 3 s 6 i t else if t%2=g then OU s 0 s 7 i (t/2) else 0
def cmb (s a x : ℕ) (y : Vec) (w : ℕ) := ∑ i<χ s x, y i*OU s a s x i w
lemma bilG (hs : s<2) {m} : bil (χ s x) (χ s x) (Gram (4+s) x m g) y z = ∑ w<bx x, m w*cmb s (g/4%4) x y w*cmb s (g%4) x z w := by
  simp only [bil,Gram,ids hs,cmb]; /-> ⊢ ∑ i ∈ range (32 * ch s x), ∑ i_1 ∈ range (32 * ch s x), (y i * ∑ i_2 ∈ range (bx x), m i_2 * OU s (g / 4 % 4) s x i i_2 * OU s (g % 4) s x i_1 i_2) * z i_1 = ∑ w ∈ range (bx x), (m w * ∑ i ∈ range (32 * ch s x), y i * OU s (g / 4 % 4) s x i w) * ∑ i ∈ range (32 * ch s x), z i * OU s (g % 4) s x i w -/ sring
lemma dE_sym (hs : s<2) (ha : a<4) : dE T (4+s) 7 (4*a) y z = dE T (4+s) 7 a z y := by
  unfold dE bb bil; rw [(ids hs).1,(ids hs).2.1]; refine front1 fun i _ => sC fun j _ => ?_
  --> i : ℕ;  x✝¹ : i < 32 * ch s 7;  j : ℕ;  x✝ : j < 32 * ch s 7
  --> ⊢ y j * dM T (4 + s) 7 (4 * a) j i * z i = z i * dM T (4 + s) 7 a i j * y j
  have E := same_ok T (ok (ok ((ok ((ok (ok (sketch hs)).1).2.2 0 om!)).2.2.2 a ha))) i j
  --> E : ∑ a_1 ∈ range 2, (if a_1 = 0 then 1 else -1) * LinT T (if a_1 = 0 then EL (4 + s) 7 ((16 * 0 + a) % 16) else tl (EL (4 + s) 7 ((16 * 0 + a) % 4 * 4))) i j = 0
  so [s2,Lin_tl,show (16*0+a)%4*4 = 4*a from om!,md] at E
  --> E : 1 * LinT T (EL (4 + s) 7 a) i j + -1 * LinT T (EL (4 + s) 7 (4 * a)) j i = 0
  have D : dk (4+s) (4*a)*LinT T (dL (4+s) 7 (4*a)) j i = dk (4+s) a*LinT T (dL (4+s) 7 a) i j := by
    interval_cases a <;> simp [dk,dL,LinS]; /-> ha : 0 < 4;  E : 1 * LinT T (EL (4 + s) 7 0) i j + -1 * LinT T (EL (4 + s) 7 (4 * 0)) j i = 0  ⊢ (if j < i then if 4 + s = 6 then 0 else 3 * OutT T (DJ (vB (4 + s) 0) 7) i j else if 4 + s = 6 then 0 else 3 * OutT T (DJ (vB (4 + s) 0) 7) j i) = if i < j then if 4 + s = 6 then 0 else 3 * OutT T (DJ (vB (4 + s) 0) 7) j i else if 4 + s = 6 then 0 else 3 * OutT T (DJ (vB (4 + s) 0) 7) i j -/ grind
  have G (m) : Gram (4+s) 7 m (4*a) j i = Gram (4+s) 7 m a i j := by
    simp only [Gram,ids hs, show 4*a/4%4=a%4 ∧ 4*a%4=a/4%4 from om!]; /-> ⊢ ∑ i_1 ∈ range (bx 7), m i_1 * OU s (a % 4) s 7 j i_1 * OU s (a / 4 % 4) s 7 i i_1 = ∑ i_1 ∈ range (bx 7), m i_1 * OU s (a / 4 % 4) s 7 i i_1 * OU s (a % 4) s 7 j i_1 -/ sperm
  rw [dM,dM,D,G]; /-> ⊢ y j * (LinT T (EL (4 + s) 7 (4 * a)) j i + dk (4 + s) a * LinT T (dL (4 + s) 7 a) i j - Gram (4 + s) 7 (mw (4 + s) 7) a i j) * z i = z i * (LinT T (EL (4 + s) 7 a) i j + dk (4 + s) a * LinT T (dL (4 + s) 7 a) i j - Gram (4 + s) 7 (mw (4 + s) 7) a i j) * y j -/ lcomb -y j*z i*E
lemma dom1 [Psd1] (R : Run s T) (hs : s<2) (F : okFactor T s = 1) (y : Mat) (g) (hg : g<2) :
    ∑ w<bx 7, mw (4+s) 6 (2*w+g)*cmb s 0 7 (y g) w*(cmb s 0 7 (y g) w+2*cmb s 3 6 (y 2) (2*w+g))+ms (4+s) 6 g*dE T (4+s) 7 0 (y g) (y g)+2*∑ u<2, ∑ a<4, Hc s g u a*dE T (4+s) 7 a (y g) (Bt s 6 (y 2) u) ≤
    ∑ c<χ s 7, yL T s y g g c*(yL T s y g g c+2*yL T s y 2 g c)+5*A1 s 6 (y 2)^2 := by
  have := NS_gt
  --> this : 11 < NS
  have G (a z) (ha : a<4) : bil (χ s 7) (χ s 7) (EN T (4+s) 6 (16*g+a)) (y g) z = dE T (4+s) 7 a (y g) z+∑ w<bx 7, mx (4+s) 6 g w*cmb s 0 7 (y g) w*cmb s a 7 z w := by
    have := dE_nu (a:=16*g+a) (y:=y g) (z:=z) (x:=6) R om! rfl (at6 hs).2.2 om! om!
    --> this : bil (32 * ch (vL (4 + s)) (6 + 1)) (32 * ch ((4 + s) % 4) (6 + 1)) (EN T (4 + s) 6 (16 * g + a)) (y g) z - bil (32 * ch (vL (4 + s)) (6 + 1)) (32 * ch ((4 + s) % 4) (6 + 1)) (Gram (4 + s) (6 + 1) (mx (4 + s) 6 ((16 * g + a) / 16)) (16 * g + a)) (y g) z = dE T (4 + s) (6 + 1) ((16 * g + a) % 16) (y g) z
    so [ids hs,bilG,dv,md, show (16*g+a)/4%4 = 0 ∧ (16*g+a)%4 = a from om!, Nat.reduceAdd] at this
    --> this : bil (32 * ch s 7) (32 * ch s 7) (EN T (4 + s) 6 (16 * g + a)) (y g) z - ∑ i ∈ range (bx 7), mx (4 + s) 6 g i * cmb s 0 7 (y g) i * cmb s a 7 z i = dE T (4 + s) 7 a (y g) z
    exact eq_add_of_sub_eq this
  have A := factor R hs F y g om!
  --> A : |∑ k ∈ range (nk (g % 3)), ∑ c ∈ range (32 * ch s 7), yL T s y (min g 2) (gk (g % 3) k) c * yL T s y (g % 3) (gk (g % 3) k) c - bil (32 * ch s 7) (32 * ch s 7) (Tgt T s g) (y (min g 2)) (y (g % 3))| ≤ 4 * A1 (vr s g) (rx g) (y (min g 2)) * A1 (vr s (g % 3)) (rx (g % 3)) (y (g % 3))
  have B := factor R hs F y (g+3) om!
  --> B : |∑ k ∈ range (nk ((g + 3) % 3)), ∑ c ∈ range (32 * ch s 7), yL T s y (min (g + 3) 2) (gk ((g + 3) % 3) k) c * yL T s y ((g + 3) % 3) (gk ((g + 3) % 3) k) c - bil (32 * ch s 7) (32 * ch s 7) (Tgt T s (g + 3)) (y (min (g + 3) 2)) (y ((g + 3) % 3))| ≤ 4 * A1 (vr s (g + 3)) (rx (g + 3)) (y (min (g + 3) 2)) * A1 (vr s ((g + 3) % 3)) (rx ((g + 3) % 3)) (y ((g + 3) % 3))
  unfold Tgt at A B
  --> A : |… - bil (32 * ch s 7) (32 * ch s 7) (fun i j => if 2 < g then OutT T (HJ s (g - 3)) i j else 2 * LinT T (16 * DJ (vr s g) (rx g) + 9) i j + if g = 2 then LinT T (EL (4 + s) 6 15) i j else ms (4 + s) 6 g * EN T (4 + s) 6 (16 * g) i j) (y (min g 2)) (y (g % 3))| ≤ …
  --> B : |… - bil (32 * ch s 7) (32 * ch s 7) (fun i j => if 2 < g + 3 then OutT T (HJ s (g + 3 - 3)) i j else 2 * LinT T (16 * DJ (vr s (g + 3)) (rx (g + 3)) + 9) i j + if g + 3 = 2 then LinT T (EL (4 + s) 6 15) i j else ms (4 + s) 6 (g + 3) * EN T (4 + s) 6 (16 * (g + 3)) i j) (y (min (g + 3) 2)) (y ((g + 3) % 3))| ≤ …
  so [show g%3 = g ∧ (g+3)%3 = g ∧ min g 2 = g ∧ min (g+3) 2 = 2 ∧ g+3-3 = g from om!, nk, gk, rx, vr, sum_range_one] at A B
  --> A : |∑ i ∈ range (32 * ch s 7), yL T s y g g i * yL T s y g g i - bil (32 * ch s 7) (32 * ch s 7) (fun i j => 2 * LinT T (16 * DJ (4 + s) 7 + 9) i j + …) (y g) (y g)| ≤ 4 * A1 (4 + s) 7 (y g) * A1 (4 + s) 7 (y g)
  --> B : |∑ i ∈ range (32 * ch s 7), yL T s y 2 g i * yL T s y g g i - bil (32 * ch s 7) (32 * ch s 7) (fun i j => OutT T (HJ s g) i j) (y 2) (y g)| ≤ 4 * A1 s 6 (y 2) * A1 (4 + s) 7 (y g)
  replace B := nearT B (by simpa only [ch67 hs] using edge R hs (y 2) (y g) g hg)
  --> B : |… - ∑ u ∈ range 2, ∑ a ∈ range 4, Hc s g u a * bil (32 * ch s 7) (32 * ch s 7) (EN T (4 + s) 6 (16 * g + a)) (y g) (Bt s 6 (y 2) u)| ≤ … + 1 * A1 s 6 (y 2) * A1 (4 + s) 7 (y g)
  rw [show bil _ _ _ _ _ = 2*bil (χ s 7) (χ s 7) (LinT T (16*DJ (4+s) 7+9)) (y g) (y g)+ms (4+s) 6 g*bil (χ s 7) (χ s 7) (EN T (4+s) 6 (16*g+0)) (y g) (y g) by rw [add_zero]; unfold bil; sring, G _ _ om!] at A
  --> A : |… - (2 * bil (32 * ch s 7) (32 * ch s 7) (LinT T (16 * DJ (4 + s) 7 + 9)) (y g) (y g) + ms (4 + s) 6 g * (dE T (4 + s) 7 0 (y g) (y g) + ∑ w ∈ range (bx 7), mx (4 + s) 6 g w * cmb s 0 7 (y g) w * cmb s 0 7 (y g) w))| ≤ …
  so [G,mul_add,sum_add_distrib] at B
  --> B : |… - (∑ x ∈ range 2, ∑ x_1 ∈ range 4, Hc s g x x_1 * dE T (4 + s) 7 x_1 (y g) (Bt s 6 (y 2) x) + ∑ x ∈ range 2, ∑ x_1 ∈ range 4, Hc s g x x_1 * ∑ w ∈ range (bx 7), mx (4 + s) 6 g w * cmb s 0 7 (y g) w * cmb s x_1 7 (Bt s 6 (y 2) x) w)| ≤ …
  have V := diagD (x:=7) (v:=4+s) R (at6 hs) om! (y g); rw [ch_mod (w:=s) om!] at V
  --> V : 12 * A1 (4 + s) 7 (y g) ^ 2 ≤ bil (32 * ch s 7) (32 * ch s 7) (LinT T (16 * DJ (4 + s) 7 + 9)) (y g) (y g)
  have K (w) : mw (4+s) 6 (2*w+g)*cmb s 0 7 (y g) w*(2*cmb s 3 6 (y 2) (2*w+g)) = 2*∑ u<2, ∑ a<4, Hc s g u a*(mx (4+s) 6 g w*cmb s 0 7 (y g) w*cmb s a 7 (Bt s 6 (y 2) u) w) := by
    rw [mw_step hg]; obtain z|z := lt_or_ge w 2; /-> z : w < 2  ⊢ ms (4 + s) 6 g * mx (4 + s) 6 g w * cmb s 0 7 (y g) w * (2 * cmb s 3 6 (y 2) (2 * w + g)) = … -/ simp [mx0 hg z]
    --> z : 2 ≤ w
    --> ⊢ ms (4 + s) 6 g * mx (4 + s) 6 g w * cmb s 0 7 (y g) w * (2 * cmb s 3 6 (y 2) (2 * w + g)) = …
    so [cmb,OU_step,BB,Bt,Hc,Nat.reduceAdd]; sring
  have E := (abs_le.1 A).1; replace B := (abs_le.1 B).1
  --> E : -(4 * A1 (4 + s) 7 (y g) * A1 (4 + s) 7 (y g)) ≤ ∑ i ∈ range (32 * ch s 7), yL T s y g g i * yL T s y g g i - (2 * bil (32 * ch s 7) (32 * ch s 7) (LinT T (16 * DJ (4 + s) 7 + 9)) (y g) (y g) + ms (4 + s) 6 g * (dE T (4 + s) 7 0 (y g) (y g) + ∑ w ∈ range (bx 7), mx (4 + s) 6 g w * cmb s 0 7 (y g) w * cmb s 0 7 (y g) w))
  --> B : -(… + …) ≤ ∑ i ∈ range (32 * ch s 7), yL T s y 2 g i * yL T s y g g i - (∑ x ∈ range 2, ∑ x_1 ∈ range 4, Hc s g x x_1 * dE T (4 + s) 7 x_1 (y g) (Bt s 6 (y 2) x) + ∑ x ∈ range 2, ∑ x_1 ∈ range 4, Hc s g x x_1 * ∑ w ∈ range (bx 7), mx (4 + s) 6 g w * cmb s 0 7 (y g) w * cmb s x_1 7 (Bt s 6 (y 2) x) w)
  have e1 : ∑ w<bx 7, mw (4+s) 6 (2*w+g)*cmb s 0 7 (y g) w*(2*cmb s 3 6 (y 2) (2*w+g)) = 2*∑ u<2, ∑ a<4, Hc s g u a*∑ w<bx 7, mx (4+s) 6 g w*cmb s 0 7 (y g) w*cmb s a 7 (Bt s 6 (y 2) u) w := by
    simp only [K]; /-> ⊢ ∑ i ∈ range (bx 7), 2 * ∑ u ∈ range 2, ∑ a ∈ range 4, Hc s g u a * (mx (4 + s) 6 g i * cmb s 0 7 (y g) i * cmb s a 7 (Bt s 6 (y 2) u) i) = … -/ sring
  simp only [mul_add,sum_add_distrib,e1]
  --> ⊢ ∑ x ∈ range (bx 7), mw (4 + s) 6 (2 * x + g) * cmb s 0 7 (y g) x * cmb s 0 7 (y g) x + 2 * ∑ u ∈ range 2, ∑ a ∈ range 4, Hc s g u a * ∑ w ∈ range (bx 7), mx (4 + s) 6 g w * cmb s 0 7 (y g) w * cmb s a 7 (Bt s 6 (y 2) u) w + … + … ≤ ∑ x ∈ range (32 * ch s 7), yL T s y g g x * yL T s y g g x + ∑ x ∈ range (32 * ch s 7), yL T s y g g x * (2 * yL T s y 2 g x) + 5 * A1 s 6 (y 2) ^ 2
  simp only [mw_step hg,s2,mul_assoc,← mul_sum,mul_comm (yL ..) (2*_)] at E B ⊢
  --> E : -(4 * (A1 (4 + s) 7 (y g) * A1 (4 + s) 7 (y g))) ≤ … - (… + ms (4 + s) 6 g * (dE T (4 + s) 7 0 (y g) (y g) + ∑ i ∈ range (bx 7), mx (4 + s) 6 g i * (cmb s 0 7 (y g) i * cmb s 0 7 (y g) i)))
  --> ⊢ (long)
  lcomb E+2*B+2*V+15*sq_nonneg (A1 (4+s) 7 (y g))+5*sq_nonneg (A1 s 6 (y 2)-A1 (4+s) 7 (y g))
lemma dom [Psd1] (R : Run s T) (hs : s<2) (F : okFactor T s = 1) (y : Mat) :
    ∑ t<bx 6, mt (4+s) 6 t*pr s y (FF s t)^2 ≤ ∑ c<4*χ s 7, pr s y (LM T s c)^2 := by
  have := NS_gt; have := bx_ge (x:=6) om!
  --> this✝ : 11 < NS;  this : 4096 ≤ bx 6
  have : 1 ≤ ch s 7 := (ok (idok (x:=6) s om!)).1
  have A (t) : mt (4+s) 6 t*pr s y (FF s t)^2 = (if t<4 then mt (4+s) 6 t*y 3 t^2 else 0)+
      (mw (4+s) 6 t*cmb s 0 7 (y (t%2)) (t/2)*(cmb s 0 7 (y (t%2)) (t/2)+2*cmb s 3 6 (y 2) t)+mw (4+s) 6 t*cmb s 3 6 (y 2) t*cmb s 3 6 (y 2) t) := by
    by_cases h : t<4
    --> h : t < 4
    · simp [pr,s4,FF,mw,h,dl,show t<χ s 7 from om!]
    --> h : ¬t < 4
    obtain k|k := Nat.mod_two_eq_zero_or_one t <;> simp [pr,s4,FF,mw,h,k,cmb,ch67 hs] <;> ring
  have B (c) (hc : c<χ s 7) : ∑ k<4, pr s y (LM T s (4*c+k))^2 = (if c<4 then rt s c^2*y 3 c^2 else 0)+
      (∑ g<2, (yL T s y g g c*(yL T s y g g c+2*yL T s y 2 g c)+yL T s y 2 g c*yL T s y 2 g c)+yL T s y 2 2 c*yL T s y 2 2 c) := by
    so [pr,LM,dv,md]; /-> ⊢ ∑ i ∈ range 4, (∑ i_1 ∈ range 4, ∑ i_2 ∈ range (32 * ch s 7), y i_1 i_2 * if i_1 < 3 then if i = i_1 ∨ i_1 = 2 ∧ i < 3 then OpT T (LO s i_1 i) i_2 c else 0 else if i = 3 ∧ c < 4 ∧ i_2 = c then rt s i_2 else 0) ^ 2 = … -/ by_cases h : c<4 <;> simp [s4,s2,yL,h,hc] <;> ring
  rw [sMul, sC B, sC fun t _ => A t]; so [sum_add_distrib,sIte]
  refine add_le_add (sL fun t ht => by grw [(ok (sketch hs)).2.2.2.2.2 t ht]) ?_
  nth_rw 1 [bx_step om!, sMul]; so [dv,md]; simp only [s2,sum_add_distrib]
  have D := dom1 R hs F y
  --> D : ∀ g < 2, ∑ w ∈ range (bx 7), mw (4 + s) 6 (2 * w + g) * cmb s 0 7 (y g) w * (cmb s 0 7 (y g) w + 2 * cmb s 3 6 (y 2) (2 * w + g)) + ms (4 + s) 6 g * dE T (4 + s) 7 0 (y g) (y g) + 2 * ∑ u ∈ range 2, ∑ a ∈ range 4, Hc s g u a * dE T (4 + s) 7 a (y g) (Bt s 6 (y 2) u) ≤ ∑ c ∈ range (32 * ch s 7), yL T s y g g c * (yL T s y g g c + 2 * yL T s y 2 g c) + 5 * A1 s 6 (y 2) ^ 2
  --> ⊢ (long)
  have A := (abs_le.1 (factor R hs F y 2 om!)).1
  --> A : -(4 * A1 (vr s 2) (rx 2) (y (min 2 2)) * A1 (vr s (2 % 3)) (rx (2 % 3)) (y (2 % 3))) ≤ ∑ k ∈ range (nk (2 % 3)), ∑ c ∈ range (32 * ch s 7), yL T s y (min 2 2) (gk (2 % 3) k) c * yL T s y (2 % 3) (gk (2 % 3) k) c - bil (32 * ch s 7) (32 * ch s 7) (Tgt T s 2) (y (min 2 2)) (y (2 % 3))
  --> ⊢ (long)
  rw [show bil _ _ _ _ _ = 2*bil (χ s 6) (χ s 6) (LinT T (16*DJ s 6+9)) (y 2) (y 2)+bil (χ s 6) (χ s 6) (LinT T (EL (4+s) 6 15)) (y 2) (y 2) from ?_] at A
  swap; norm_num [vr,ch67 hs,bil,Tgt,rx]; /-> ⊢ ∑ i ∈ range (32 * ch s 7), ∑ i_1 ∈ range (32 * ch s 7), y 2 i * (2 * LinT T (16 * DJ s 6 + 9) i i_1 + LinT T (EL (4 + s) 6 15) i i_1) * y 2 i_1 = 2 * ∑ i ∈ range (32 * ch s 7), ∑ i_1 ∈ range (32 * ch s 7), y 2 i * LinT T (16 * DJ s 6 + 9) i i_1 * y 2 i_1 + ∑ i ∈ range (32 * ch s 7), ∑ i_1 ∈ range (32 * ch s 7), y 2 i * LinT T (EL (4 + s) 6 15) i i_1 * y 2 i_1 -/ sring
  --> A : … ≤ … - (2 * bil (32 * ch s 6) (32 * ch s 6) (LinT T (16 * DJ s 6 + 9)) (y 2) (y 2) + bil (32 * ch s 6) (32 * ch s 6) (LinT T (EL (4 + s) 6 15)) (y 2) (y 2))
  --> ⊢ (long)
  norm_num [nk,gk,rx,vr,s3] at A
  --> A : … + … ≤ ∑ i ∈ range (32 * ch s 7), yL T s y 2 0 i * yL T s y 2 0 i + ∑ i ∈ range (32 * ch s 7), yL T s y 2 1 i * yL T s y 2 1 i + ∑ i ∈ range (32 * ch s 7), yL T s y 2 2 i * yL T s y 2 2 i + 4 * A1 s 6 (y 2) * A1 s 6 (y 2)
  --> ⊢ (long)
  have C := (abs_le.1 (dE_step (x:=6) (g:=15) (c:=4+s) R om! (at6 hs).2.2 (y 2) (y 2))).1
  --> C : -(6 * A1 (vA (4 + s) 15) 6 (y 2) * A1 (vB (4 + s) 15) 6 (y 2)) ≤ dE T (4 + s) 6 15 (y 2) (y 2) - dk (4 + s) 15 * bb (4 + s) 6 (LinT T (dL (4 + s) 6 15)) (y 2) (y 2) - if 6 = NS then 0 else ∑ u ∈ range 2, ∑ e ∈ range 2, ∑ a ∈ range 32, Cf (4 + s) (min 6 11) 15 u e a * dE T (4 + s) (6 + 1) (a % 16) (Bt (vL (4 + s)) 6 (y 2) u) (Bt ((4 + s) % 4) 6 (y 2) e)
  --> ⊢ (long)
  rw [show dE T _ 6 _ _ _-_ = bb (4+s) 6 (LinT T (EL (4+s) 6 15)) (y 2) (y 2)-bb (4+s) 6 (Gram (4+s) 6 (mw (4+s) 6) 15) (y 2) (y 2) by unfold dE dM bb bil; sring] at C
  --> C : … ≤ bb (4 + s) 6 (LinT T (EL (4 + s) 6 15)) (y 2) (y 2) - bb (4 + s) 6 (Gram (4 + s) 6 (mw (4 + s) 6) 15) (y 2) (y 2) - …
  --> ⊢ (long)
  so [bb,vA,vB,ids hs,bilG,Nat.reduceDiv,Nat.reduceMod,fun g u e y z => @Cf_sum s 6 e g u hs (dE T (4+s) 7 · y z)] at C
  --> C : -(6 * A1 s 6 (y 2) * A1 s 6 (y 2)) ≤ bil (32 * ch s 6) (32 * ch s 6) (LinT T (EL (4 + s) 6 15)) (y 2) (y 2) - ∑ i ∈ range (bx 6), mw (4 + s) 6 i * cmb s 3 6 (y 2) i * cmb s 3 6 (y 2) i - ∑ i ∈ range 2, ∑ i_1 ∈ range 2, ∑ i_2 ∈ range 2, ∑ i_3 ∈ range 4, ∑ i_4 ∈ range 4, ms (4 + s) 6 i_2 * Wf s i_2 3 i i_3 * Wf s i_2 3 i_1 i_4 * dE T (4 + s) 7 (4 * i_3 + i_4) (Bt s 6 (y 2) i) (Bt s 6 (y 2) i_1)
  --> ⊢ (long)
  have P (p) : 0 ≤ ms (4+s) 6 p*dE T (4+s) 7 0 (y p) (y p)+∑ u<2, ∑ a<4, Hc s p u a*(dE T (4+s) 7 a (y p) (Bt s 6 (y 2) u)+dE T (4+s) 7 (4*a) (Bt s 6 (y 2) u) (y p))+
      ∑ u<2, ∑ e<2, ∑ a<4, ∑ b<4, ms (4+s) 6 p*Wf s p 3 u a*Wf s p 3 e b*dE T (4+s) 7 (4*a+b) (Bt s 6 (y 2) u) (Bt s 6 (y 2) e) := by
    refine (mul_nonneg (ms_nn (4+s) 6 p) (psdE (x:=7) R hs om! om! fun a i => dl 0 a*y p i+∑ u<2, Wf s p 3 u a*Bt s 6 (y 2) u i)).trans_eq ?_
    --> ⊢ (ms (4 + s) 6 p * ∑ a ∈ range 4, ∑ b ∈ range 4, dE T (4 + s) 7 (4 * a + b) (fun i => dl 0 a * y p i + ∑ u ∈ range 2, Wf s p 3 u a * Bt s 6 (y 2) u i) fun i => dl 0 b * y p i + ∑ u ∈ range 2, Wf s p 3 u b * Bt s 6 (y 2) u i) = …
    simp only [s2,bil_lin,bil_lin2,bil_lin3,dE,bb,Hc]; simp [s4,dl]; ring
  have P0 := P 0; have P1 := P 1; have D0 := D 0 om!; have D1 := D 1 om!; clear P D
  --> P0 : 0 ≤ ms (4 + s) 6 0 * dE T (4 + s) 7 0 (y 0) (y 0) + ∑ u ∈ range 2, ∑ a ∈ range 4, Hc s 0 u a * (dE T (4 + s) 7 a (y 0) (Bt s 6 (y 2) u) + dE T (4 + s) 7 (4 * a) (Bt s 6 (y 2) u) (y 0)) + ∑ u ∈ range 2, ∑ e ∈ range 2, ∑ a ∈ range 4, ∑ b ∈ range 4, ms (4 + s) 6 0 * Wf s 0 3 u a * Wf s 0 3 e b * dE T (4 + s) 7 (4 * a + b) (Bt s 6 (y 2) u) (Bt s 6 (y 2) e)
  --> P1 : 0 ≤ ms (4 + s) 6 1 * dE T (4 + s) 7 0 (y 1) (y 1) + ∑ u ∈ range 2, ∑ a ∈ range 4, Hc s 1 u a * (dE T (4 + s) 7 a (y 1) (Bt s 6 (y 2) u) + dE T (4 + s) 7 (4 * a) (Bt s 6 (y 2) u) (y 1)) + ∑ u ∈ range 2, ∑ e ∈ range 2, ∑ a ∈ range 4, ∑ b ∈ range 4, ms (4 + s) 6 1 * Wf s 1 3 u a * Wf s 1 3 e b * dE T (4 + s) 7 (4 * a + b) (Bt s 6 (y 2) u) (Bt s 6 (y 2) e)
  --> D0 : ∑ w ∈ range (bx 7), mw (4 + s) 6 (2 * w + 0) * cmb s 0 7 (y 0) w * (cmb s 0 7 (y 0) w + 2 * cmb s 3 6 (y 2) (2 * w + 0)) + ms (4 + s) 6 0 * dE T (4 + s) 7 0 (y 0) (y 0) + 2 * ∑ u ∈ range 2, ∑ a ∈ range 4, Hc s 0 u a * dE T (4 + s) 7 a (y 0) (Bt s 6 (y 2) u) ≤ ∑ c ∈ range (32 * ch s 7), yL T s y 0 0 c * (yL T s y 0 0 c + 2 * yL T s y 2 0 c) + 5 * A1 s 6 (y 2) ^ 2
  --> D1 : ∑ w ∈ range (bx 7), mw (4 + s) 6 (2 * w + 1) * cmb s 0 7 (y 1) w * (cmb s 0 7 (y 1) w + 2 * cmb s 3 6 (y 2) (2 * w + 1)) + ms (4 + s) 6 1 * dE T (4 + s) 7 0 (y 1) (y 1) + 2 * ∑ u ∈ range 2, ∑ a ∈ range 4, Hc s 1 u a * dE T (4 + s) 7 a (y 1) (Bt s 6 (y 2) u) ≤ ∑ c ∈ range (32 * ch s 7), yL T s y 1 1 c * (yL T s y 1 1 c + 2 * yL T s y 2 1 c) + 5 * A1 s 6 (y 2) ^ 2
  --> ⊢ (long)
  so [Nat.reduceAdd,s2,dE_sym hs,mul_add,sum_add_distrib] at P0 P1 D0 D1 C ⊢
  lcomb D0+D1+A+C+P0+P1+2*diagD (x:=6) (v:=s) R (at6 hs) om! (y 2)+4*sq_nonneg (A1 s 6 (y 2))

end Numerics
end
end

section -- S.Norm

noncomputable section
namespace Numerics
set_option maxHeartbeats 400000
open Finset Gen
variable {s k : ℕ}
def ip (n : ℕ) (u v : Mat) := ∑ a<n, ∑ b<n, u a b*v a b
def Aop (s : ℕ) (u : Mat) (a b : ℕ) := DG s a b*u a b-∑ k<11, cs s a b k*u (nl k a) (nl (sw2 k) b)
def DD (s : ℕ) (u : Mat) := ip 64 u (Aop s u)
lemma nl_inv : ∀ k<11, sw2 k<11 ∧ ∀ a<64, nl k a<64 ∧ nl k (nl k a) = a := by decide +kernel
lemma flip2 (h : k<11) (F : ℕ → ℕ → Mat) : ∑ a<64, ∑ b<64, F (nl k a) (nl (sw2 k) b) a b = ∑ a<64, ∑ b<64, F a b (nl k a) (nl (sw2 k) b) := by
  have H (k) (h : k<11) (F : Mat) : ∑ a<64, F (nl k a) a = ∑ a<64, F a (nl k a) := by
    apply sum_nbij' (nl k) (nl k) <;> simp +contextual [(nl_inv k h).2]
  exact (H k h fun c a => ∑ b<64, F c (nl (sw2 k) b) a b).trans (sC fun a _ => H _ (nl_inv k h).1 (F a · (nl k a)))
lemma ipA (u v) : ip 64 u (Aop s v) = ∑ a<64, ∑ b<64, (DG s a b*u a b*v a b-∑ k<11, ce s k a b*(u a b*v (nl k a) (nl (sw2 k) b)+u (nl k a) (nl (sw2 k) b)*v a b)) := by
  have := sC fun k h => flip2 h fun a b c d => ce s k a b*(u c d*v a b)
  --> this : ∑ i ∈ range 11, ∑ a ∈ range 64, ∑ b ∈ range 64, ce s i (nl i a) (nl (sw2 i) b) * (u a b * v (nl i a) (nl (sw2 i) b)) = ∑ i ∈ range 11, ∑ a ∈ range 64, ∑ b ∈ range 64, ce s i a b * (u (nl i a) (nl (sw2 i) b) * v a b)
  rw [← front2 fun _ _ => rfl, eq_comm, ← front2 fun _ _ => rfl] at this
  --> this : ∑ i0 ∈ range 64, ∑ i1 ∈ range 64, ∑ j ∈ range 11, ce s j i0 i1 * (u (nl j i0) (nl (sw2 j) i1) * v i0 i1) = ∑ i0 ∈ range 64, ∑ i1 ∈ range 64, ∑ j ∈ range 11, ce s j (nl j i0) (nl (sw2 j) i1) * (u i0 i1 * v (nl j i0) (nl (sw2 j) i1))
  simp only [mul_add,sum_add_distrib,sum_sub_distrib,this]; simp only [ip,Aop,cs,mul_sub]; sout
  --> ⊢ ∑ i ∈ range 64, ∑ i_1 ∈ range 64, (u i i_1 * (DG s i i_1 * v i i_1) - ∑ i_2 ∈ range 11, u i i_1 * ((ce s i_2 i i_1 + ce s i_2 (nl i_2 i) (nl (sw2 i_2) i_1)) * v (nl i_2 i) (nl (sw2 i_2) i_1))) = ∑ i ∈ range 64, ∑ x ∈ range 64, (DG s i x * u i x * v i x - ∑ x_1 ∈ range 11, (ce s x_1 i x * (u i x * v (nl x_1 i) (nl (sw2 x_1) x)) + ce s x_1 (nl x_1 i) (nl (sw2 x_1) x) * (u i x * v (nl x_1 i) (nl (sw2 x_1) x))))
  refine sC fun _ _ => sC fun _ _ => congrArg₂ _ ?_ ?_ <;> sperm
lemma Asym (u v) : ip 64 u (Aop s v) = ip 64 v (Aop s u) := by
  rw [ipA,ipA]; /-> ⊢ ∑ a ∈ range 64, ∑ b ∈ range 64, (DG s a b * u a b * v a b - ∑ k ∈ range 11, ce s k a b * (u a b * v (nl k a) (nl (sw2 k) b) + u (nl k a) (nl (sw2 k) b) * v a b)) = ∑ a ∈ range 64, ∑ b ∈ range 64, (DG s a b * v a b * u a b - ∑ k ∈ range 11, ce s k a b * (v a b * u (nl k a) (nl (sw2 k) b) + v (nl k a) (nl (sw2 k) b) * u a b)) -/ refine sC fun _ _ => sC fun _ _ => congrArg₂ _ ?_ ?_ <;> sperm
lemma gap (h : okNorm s = 1) (u : Mat) : ∑ a<64, ∑ b<64, gam s a b*u a b^2 ≤ DD s u := by
  have P (a ha b hb) := ((ok h).2 a ha b hb).1
  --> P : ∀ a < 64, ∀ b < 64, 0 < PSI s a b
  obtain ⟨v,e⟩ : ∃ v : Mat, ∀ a<64, ∀ b<64, u a b = v a b*PSI s a b := ⟨fun a b => u a b/PSI s a b,fun a ha b hb => by simp [(P a ha b hb).ne']⟩
  trans ip 64 (fun a b => v a b^2*PSI s a b) (Aop s (PSI s))
  --> ⊢ … ≤ ip 64 (fun a b => v a b ^ 2 * PSI s a b) (Aop s (PSI s))
  · refine sL fun a ha => sL fun b hb => le_of_eq ?_
    --> a : ℕ;  ha : a < 64;  b : ℕ;  hb : b < 64
    --> ⊢ gam s a b * u a b ^ 2 = (fun a b => v a b ^ 2 * PSI s a b) a b * Aop s (PSI s) a b
    have := P a ha b hb; rw [gam,chop_eq,Aop,e a ha b hb]; /-> this : 0 < PSI s a b  ⊢ (DG s a b - (∑ j ∈ range 11, cs s a b j * PSI s (nl j a) (nl (sw2 j) b)) / PSI s a b) * (v a b * PSI s a b) ^ 2 = … * (DG s a b * PSI s a b - ∑ k ∈ range 11, cs s a b k * PSI s (nl k a) (nl (sw2 k) b)) -/ field_simp
  --> ⊢ ip 64 (fun a b => v a b ^ 2 * PSI s a b) (Aop s (PSI s)) ≤ DD s u
  rw [DD,ipA,ipA]; refine sL fun a ha => sL fun b hb => sub_le_sub (by rw [e a ha b hb]; linarith) (sL fun k hk => ?_)
  --> a : ℕ;  ha : a < 64;  b : ℕ;  hb : b < 64;  k : ℕ;  hk : k < 11
  --> ⊢ ce s k a b * (u a b * u (nl k a) (nl (sw2 k) b) + u (nl k a) (nl (sw2 k) b) * u a b) ≤ ce s k a b * (v a b ^ 2 * PSI s a b * PSI s (nl k a) (nl (sw2 k) b) + v (nl k a) (nl (sw2 k) b) ^ 2 * PSI s (nl k a) (nl (sw2 k) b) * PSI s a b)
  have hc := ((nl_inv k hk).2 a ha).1; have hd := ((nl_inv _ (nl_inv k hk).1).2 b hb).1
  --> hc : nl k a < 64;  hd : nl (sw2 k) b < 64
  refine mul_le_mul_of_nonneg_left ?_ (by unfold ce cb; /-> ⊢ 0 ≤ if k < 5 then if gb k a = 1 then |CE s k (a % 64) (b % 64)| else 0 else if k < 10 then if gb (k - 5) b = 1 then |CE s (k - 5) (b % 64) (a % 64)| else 0 else |CE s 5 (a % 64) (b % 64)| -/ positivity)
  --> ⊢ u a b * u (nl k a) (nl (sw2 k) b) + u (nl k a) (nl (sw2 k) b) * u a b ≤ … + …
  rw [e a ha b hb, e _ hc _ hd]; /-> ⊢ v a b * PSI s a b * (v (nl k a) (nl (sw2 k) b) * PSI s (nl k a) (nl (sw2 k) b)) + v (nl k a) (nl (sw2 k) b) * PSI s (nl k a) (nl (sw2 k) b) * (v a b * PSI s a b) ≤ … -/ linarith [mul_nonneg (mul_pos (P a ha b hb) (P _ hc _ hd)).le (sq_nonneg (v a b-v (nl k a) (nl (sw2 k) b)))]
def nrm (s : ℕ) (r e u : Mat) := ∑ a<64, ∑ b<64, (u a b*(r a b+(r a b-Aop s u a b))+2*|u a b| *e a b+(|r a b-Aop s u a b|+e a b)*(|r a b-Aop s u a b|+e a b)*igam s a b)
lemma nrm_ok (h : okNorm s = 1) {r e R : Mat} (H : ∀ a<64, ∀ b<64, |r a b-R a b| ≤ e a b) (u y) : 2*ip 64 y R-DD s y ≤ nrm s r e u := by
  obtain ⟨v,rfl⟩ : ∃ v, y = u+v := ⟨y-u,by simp⟩
  --> ⊢ 2 * ip 64 (u + v) R - DD s (u + v) ≤ nrm s r e u
  have : DD s (u+v) = DD s u+ip 64 u (Aop s v)+ip 64 v (Aop s u)+DD s v := by
    unfold DD ip; sout; simp only [Aop,Pi.add_apply,mul_add,sum_add_distrib (s:=range 11)]; sperm
  grw [this, Asym u v, ← gap h v]; unfold DD ip; sout; refine sL fun a ha => sL fun b hb => ?_
  --> a : ℕ;  ha : a < 64;  b : ℕ;  hb : b < 64
  --> ⊢ 2 * ((u + v) a b * R a b) - (u a b * Aop s u a b + v a b * Aop s u a b + v a b * Aop s u a b + gam s a b * v a b ^ 2) ≤ u a b * (r a b + (r a b - Aop s u a b)) + 2 * |u a b| * e a b + (|r a b - Aop s u a b| + e a b) * (|r a b - Aop s u a b| + e a b) * igam s a b
  have g := ((ok h).2 a ha b hb).2.1; replace H := abs_le.1 (H a ha b hb)
  --> g : 0 < gam s a b;  H : -e a b ≤ r a b - R a b ∧ r a b - R a b ≤ e a b
  have A {x y e : ℝ} (h : -e ≤ y) (k : y ≤ e) : x*y ≤ |x| *e := by grw [← abs_le.2 ⟨h,k⟩, ← abs_mul, ← le_abs_self]
  have B (t) : 2*|v a b| *t-gam s a b*v a b^2 ≤ t*t*igam s a b := by rw [igam, chop_eq, mul_one_div, le_div_iff₀ g, ← sq_abs]; /-> ⊢ (2 * |v a b| * t - gam s a b * |v a b| ^ 2) * gam s a b ≤ t * t -/ linarith [sq_nonneg (t-gam s a b*|v a b|)]
  have := abs_le.1 (le_refl |r a b-Aop s u a b|)
  --> this : -|r a b - Aop s u a b| ≤ r a b - Aop s u a b ∧ r a b - Aop s u a b ≤ |r a b - Aop s u a b|
  simp only [Pi.add_apply]; /-> ⊢ 2 * ((u a b + v a b) * R a b) - … ≤ … -/ lcomb B (|r a b-Aop s u a b|+e a b)+2*@A (u a b) (R a b-r a b) (e a b) lin! lin!+2*@A (v a b) (R a b-Aop s u a b) (|r a b-Aop s u a b|+e a b) lin! lin!
open Matrix in
lemma dualSq {ι : Type} [Fintype ι] [DecidableEq ι] (A : ι → ι → ℝ) (h : ∀ i j, A i j = A j i) (P : ∀ y : ι → ℝ, ∑ i, ∑ j, y i*A i j*y j ≤ 0 → y = 0) :
    ∃ l : ι → ι → ℝ, ∀ R, IsGreatest (Set.range fun y => 2*(y ⬝ᵥ R)-∑ i, ∑ j, y i*A i j*y j) (∑ k, (l k ⬝ᵥ R)^2) := by
  obtain ⟨l,v,e,H⟩ := spectral A h
  --> l : ι → ℝ;  v : Matrix ι ι ℝ;  e : v * vᵀ = 1
  --> H : ∀ (y : ι → ℝ), ∑ i, ∑ j, y i * A i j * y j = ∑ k, l k * (v *ᵥ y) k ^ 2
  simp only [H] at P ⊢
  --> P : ∀ (y : ι → ℝ), ∑ k, l k * (v *ᵥ y) k ^ 2 ≤ 0 → y = 0
  --> ⊢ ∃ l_1, ∀ (R : ι → ℝ), IsGreatest (Set.range fun y => 2 * y ⬝ᵥ R - ∑ k, l k * (v *ᵥ y) k ^ 2) (∑ k, (l_1 k ⬝ᵥ R) ^ 2)
  have S (z) : ∃ y, v *ᵥ y = z := ⟨vᵀ *ᵥ z,by simp [e]⟩
  have L (k) : 0<l k := by
    obtain ⟨y,e⟩ := S (Pi.single k 1); by_contra! h
    --> y : ι → ℝ;  e : v *ᵥ y = Pi.single k 1;  h : l k ≤ 0  ⊢ False
    simpa [P y (by simpa [e,Pi.single_apply])] using congrFun e k
  refine ⟨fun k => (√(l k))⁻¹ • v k,fun R => ?_⟩
  --> R : ι → ℝ  ⊢ IsGreatest … (∑ k, ((fun k => (√(l k))⁻¹ • v k) k ⬝ᵥ R) ^ 2)
  have E (y) : y ⬝ᵥ R = ∑ k, (v *ᵥ y) k*(v *ᵥ R) k := by rw [← dotProduct, dotProduct_mulVec, vecMul_mulVec, mul_eq_one_comm.1 e, vecMul_one]
  simp only [smul_dotProduct, smul_eq_mul, mul_pow, inv_pow, Real.sq_sqrt (L _).le, show ∀ k, v k ⬝ᵥ R = (v *ᵥ R) k from fun _ => rfl]
  --> ⊢ IsGreatest (Set.range fun y => 2 * y ⬝ᵥ R - ∑ k, l k * (v *ᵥ y) k ^ 2) (∑ x, (l x)⁻¹ * (v *ᵥ R) x ^ 2)
  simp only [E]; sout; constructor
  --> ⊢ ∑ x, (l x)⁻¹ * (v *ᵥ R) x ^ 2 ∈ Set.range fun y => ∑ x, (2 * ((v *ᵥ y) x * (v *ᵥ R) x) - l x * (v *ᵥ y) x ^ 2)
  · obtain ⟨y,e⟩ := S fun k => (v *ᵥ R) k/l k
    --> y : ι → ℝ;  e : v *ᵥ y = fun k => (v *ᵥ R) k / l k
    exact ⟨y,sum_congr rfl fun k _ => by have := L k; rw [e]; /-> k : ι;  x✝ : k ∈ univ;  this : 0 < l k  ⊢ 2 * ((fun k => (v *ᵥ R) k / l k) k * (v *ᵥ R) k) - l k * (fun k => (v *ᵥ R) k / l k) k ^ 2 = (l k)⁻¹ * (v *ᵥ R) k ^ 2 -/ field⟩
  --> ⊢ ∑ x, (l x)⁻¹ * (v *ᵥ R) x ^ 2 ∈ upperBounds (Set.range fun y => ∑ x, (2 * ((v *ᵥ y) x * (v *ᵥ R) x) - l x * (v *ᵥ y) x ^ 2))
  rintro _ ⟨y,rfl⟩; refine sum_le_sum fun k _ => ?_
  --> y : ι → ℝ;  k : ι;  x✝ : k ∈ univ
  --> ⊢ 2 * ((v *ᵥ y) k * (v *ᵥ R) k) - l k * (v *ᵥ y) k ^ 2 ≤ (l k)⁻¹ * (v *ᵥ R) k ^ 2
  rw [le_inv_mul_iff₀ (L k)]; /-> ⊢ l k * (2 * ((v *ᵥ y) k * (v *ᵥ R) k) - l k * (v *ᵥ y) k ^ 2) ≤ (v *ᵥ R) k ^ 2 -/ linarith [sq_nonneg ((v *ᵥ R) k-l k*(v *ᵥ y) k)]
abbrev W64 := Fin 64 × Fin 64
lemma dualK (h : okNorm s = 1) : ∃ l : W64 → Mat, ∀ R, IsGreatest (Set.range fun y => 2*ip 64 y R-DD s y) (∑ k, ip 64 (l k) R^2) := by
  let r (u : Mat) (i : W64) := u i.1 i.2
  let x (y : W64 → ℝ) (a b : ℕ) := y (.ofNat _ a,.ofNat _ b)
  let δ (i : W64) (a b : ℕ) := dl a i.1*dl b i.2
  have rx (y) : r (x y) = y := by simp [r,x]
  have I (u v) : ip 64 u v = r u ⬝ᵥ r v := by simp only [ip,sum_range,dotProduct,Fintype.sum_prod_type,r]
  have D (i v) : r v i = ip 64 (δ i) v := by simp [ip,δ,dl,r]
  have sy (i u) : r (Aop s u) i = ip 64 u (Aop s (δ i)) := by rw [D,Asym]
  have Q (u) : DD s u = ∑ i, ∑ j, r u i*r (Aop s (δ i)) j*r u j := by
    simp only [DD,I,dotProduct,sy _ u,mul_sum]; congr! 2; /-> x✝¹ : W64;  a✝¹ : x✝¹ ∈ univ;  x✝ : W64;  a✝ : x✝ ∈ univ  ⊢ r u x✝¹ * (r u x✝ * r (Aop s (δ x✝¹)) x✝) = r u x✝¹ * r (Aop s (δ x✝¹)) x✝ * r u x✝ -/ ring
  obtain ⟨l,H⟩ := dualSq (fun i => r (Aop s (δ i))) (fun i j => by rw [sy,← D]) fun y hy => by
    --> y : W64 → ℝ;  hy : ∑ i, ∑ j, y i * r (Aop s (δ i)) j * y j ≤ 0  ⊢ y = 0
    have := Q (x y); simp only [rx] at this
    --> this : DD s (x y) = ∑ x, ∑ x_1, y x * r (Aop s (δ x)) x_1 * y x_1
    grw [← this, ← gap h, ← ip, I] at hy
    --> hy : (r (gam s) ⬝ᵥ r fun a b => x y a b ^ 2) ≤ 0
    have P (i : W64) := ((ok h).2 _ i.1.2 _ i.2.2).2.1
    --> P : ∀ (i : W64), 0 < gam s ↑i.1 ↑i.2
    ext i; have := nonpos_of_mul_nonpos_right ((single_le_sum (fun i _ => mul_nonneg (P i).le (sq_nonneg _)) (mem_univ i)).trans hy) (P i)
    --> i : W64;  this : x y ↑i.1 ↑i.2 ^ 2 ≤ 0  ⊢ y i = 0 i
    simpa [x] using this
  --> l : W64 → W64 → ℝ
  --> H : ∀ (R : W64 → ℝ), IsGreatest (Set.range fun y => 2 * y ⬝ᵥ R - ∑ i, ∑ j, y i * r (Aop s (δ i)) j * y j) (∑ k, (l k ⬝ᵥ R) ^ 2)
  refine ⟨fun k => x (l k),fun R => ?_⟩
  --> R : Mat
  --> ⊢ IsGreatest (Set.range fun y => 2 * ip 64 y R - DD s y) (∑ k, ip 64 ((fun k => x (l k)) k) R ^ 2)
  simp only [I,Q,rx]; have := H (r R); /-> this : IsGreatest (Set.range fun y => 2 * y ⬝ᵥ r R - ∑ i, ∑ j, y i * r (Aop s (δ i)) j * y j) (∑ k, (l k ⬝ᵥ r R) ^ 2)  ⊢ IsGreatest (Set.range fun y => 2 * r y ⬝ᵥ r R - ∑ i, ∑ j, r y i * r (Aop s (δ i)) j * r y j) (∑ x, (l x ⬝ᵥ r R) ^ 2) -/ rwa [← (Function.LeftInverse.surjective rx).range_comp] at this
lemma DD_mul (c : ℝ) (u : Mat) : DD s (fun a b => c*u a b) = c^2*DD s u := by
  simp only [DD,ip,Aop,mul_left_comm _ c,← mul_sum]; rw [mul_sum]; refine sC fun _ _ => ?_; rw [mul_sum]; /-> x✝ : x✝¹ < 64  ⊢ ∑ i ∈ range 64, c * u x✝¹ i * (c * (DG s x✝¹ i * u x✝¹ i) - c * ∑ i_1 ∈ range 11, cs s x✝¹ i i_1 * u (nl i_1 x✝¹) (nl (sw2 i_1) i)) = ∑ i ∈ range 64, c ^ 2 * (u x✝¹ i * (DG s x✝¹ i * u x✝¹ i - ∑ k ∈ range 11, cs s x✝¹ i k * u (nl k x✝¹) (nl (sw2 k) i))) -/ sperm

end Numerics
end
end

section -- S.Lmi



noncomputable section
namespace Numerics
set_option maxHeartbeats 400000
open Finset Gen
variable {Xn Mn : ℕ → ℕ → ℕ} {N a b c d p q u v i k s A C : ℕ}
def Tl (Xn Mn : ℕ → ℕ → ℕ) (A C : ℕ) (L : Vec) (u v : ℕ) := if min A C=0 then Te Xn Mn A C u v+∑ k<16, L (16*u+k)*L (16*v+k) else Te Xn Mn A C u v
def Tiles (Xn Mn : ℕ → ℕ → ℕ) := ∀ A<M1, ∀ C<M1, ∃ L, ∀ u<16, 2*(Tl Xn Mn A C L u u+rest Xn Mn (4*A+u/4) (4*C+u%4))+
  ∑ v<16, (if u ≠ v ∧ (min A C=0 ∨ mask u v=1) then |Tl Xn Mn A C L u v+Tl Xn Mn A C L v u| else 0)<0
lemma tiles (h : lmi = 1) : ∃ Xn Mn, Tiles Xn Mn := by
  delta lmi at h; extract_lets -underBinder at h; expose_names
  --> ex ex2 fu : ℕ → ℕ;  fs : ℕ → ℕ → ℕ;  low : ℕ → ℕ → ℕ → ℕ;  rf ec eg ed dx : ℕ → ℕ;  ix at : ℕ → ℕ → ℕ
  --> dd : ℕ → ℕ;  act fm : ℕ → ℕ → ℕ;  edge : ℕ → ℕ → ℕ → ℕ → ℕ → ℕ → ℕ → ℕ → ℕ;  hop Xn : ℕ → ℕ → ℕ
  --> Mz : ℕ → ℕ;  Mn : ℕ → ℕ → ℕ;  Xr Mr Fr : ℕ → ℕ → ℝ;  el : ℕ → ℕ → ℕ → ℕ → ℝ;  bond : ℕ → ℕ → ℕ → ℝ
  --> rest : ℕ → ℕ → ℝ;  Ur : ℕ → ℕ → ℕ → ℝ;  Te : ℕ → ℕ → ℕ → ℕ → ℝ;  okSq : ℕ → ℕ → ℕ
  --> h : (if ∀ A < 1024, ∀ C < 1024, okSq A C = 1 then 1 else 0) = 1
  exact ⟨Xn,Mn,fun A a C c => ⟨_,ok (ok h A a C c)⟩⟩
lemma tileQ [Static] (h : Tiles Xn Mn) (hA : A<M1) (hC : C<M1) (x : Vec) :
    ∑ u<16, x u*(rest Xn Mn (4*A+u/4) (4*C+u%4)*x u+∑ v<16, Te Xn Mn A C u v*x v) ≤ 0 := by
  obtain ⟨L,h⟩ := h A hA C hC
  --> L : Vec
  --> h : ∀ u < 16, (2 * (Tl Xn Mn A C L u u + rest Xn Mn (4 * A + u / 4) (4 * C + u % 4)) + ∑ v ∈ range 16, if u ≠ v ∧ (min A C = 0 ∨ mask u v = 1) then |Tl Xn Mn A C L u v + Tl Xn Mn A C L v u| else 0) < 0
  have Z (u v) (hu : u<16) (hv : v<16) (h : min A C ≠ 0) (m : mask u v ≠ 1) : Te Xn Mn A C u v = 0 := by
    have (s) (hs : s<2) := (((ok (ok (sketch hs)).2.2.1).2 ((4*A+u/4)%64) om! ((4*C+u%4)%64) om!).2.2 v hv).resolve_left (by convert m; /-> s : ℕ;  hs : s < 2  ⊢ (4 * A + u / 4) % 64 % 4 * 4 + (4 * C + u % 4) % 64 % 4 = u -/ omega)
    --> this : ∀ s < 2, D0 s ((4 * A + u / 4) % 64) ((4 * C + u % 4) % 64) v = 0
    so [Te,this, show min A 1=1 ∧ min C 1=1 from om!, show G0 1 1 u v = 0 by clear * - m; grind [mask]]; /-> ⊢ Fr Xn Mn (4 * A + u / 4) (4 * C + u % 4) * 0 * Mr Mn (4 * A + v / 4) (4 * C + v % 4) + ∑ i ∈ range 2, Ur Xn Mn i (4 * A + u / 4) (4 * C + u % 4) * 0 * Ur Xn Mn i (4 * A + v / 4) (4 * C + v % 4) = 0 -/ simp
  let T := Tl Xn Mn A C L
  let M (u v) := if u ≠ v ∧ (min A C=0 ∨ mask u v=1) then |T u v+T v u| else 0
  let E (u v) := x u^2*(2*dl u v*T u v+M u v)-2*x u*T u v*x v
  have B : 0 ≤ ∑ u<16, ∑ v<16, (E u v+E v u) := sP fun u hu => sP fun v hv => by
    --> u : ℕ;  hu : u < 16;  v : ℕ;  hv : v < 16  ⊢ 0 ≤ E u v + E v u
    have e : mask v u = mask u v := by clear * -; grind [mask]
    obtain rfl|n := eq_or_ne u v
    --> hv : u < 16;  e : mask u u = mask u u  ⊢ 0 ≤ E u u + E u u
    · simp [E,M,dl]; /-> ⊢ 2 * x u * T u u * x u ≤ x u ^ 2 * (2 * T u u) -/ linarith
    --> n : u ≠ v
    simp [E,M,dl,n,n.symm,e,add_comm (T v u)]; split_ifs with k
    --> k : (A = 0 ∨ C = 0) ∨ mask u v = 1
    --> ⊢ 0 ≤ x u ^ 2 * |T u v + T v u| - 2 * x u * T u v * x v + (x v ^ 2 * |T u v + T v u| - 2 * x v * T v u * x u)
    · obtain ⟨e,h⟩|⟨e,h⟩ := abs_cases (T u v+T v u) <;> rw [e]
      --> e : |T u v + T v u| = T u v + T v u;  h : 0 ≤ T u v + T v u
      --> ⊢ 0 ≤ x u ^ 2 * (T u v + T v u) - 2 * x u * T u v * x v + (x v ^ 2 * (T u v + T v u) - 2 * x v * T v u * x u)
      lcomb h*(x u-x v)^2; /-> e : |T u v + T v u| = -(T u v + T v u);  h : T u v + T v u < 0  ⊢ 0 ≤ x u ^ 2 * -(T u v + T v u) - 2 * x u * T u v * x v + (x v ^ 2 * -(T u v + T v u) - 2 * x v * T v u * x u) -/ lcomb h.le*(x u+x v)^2
    --> k : ¬((A = 0 ∨ C = 0) ∨ mask u v = 1)  ⊢ 0 ≤ 0 - 2 * x u * T u v * x v + (0 - 2 * x v * T v u * x u)
    so [T,Tl,Z]; /-> ⊢ 0 ≤ 0 - 2 * x u * 0 * x v + (0 - 2 * x v * 0 * x u) -/ simp
  simp only [sum_add_distrib] at B; rw [sum_comm (f:=fun u v => E v u)] at B
  --> B : 0 ≤ ∑ x ∈ range 16, ∑ x_1 ∈ range 16, E x x_1 + ∑ y ∈ range 16, ∑ x ∈ range 16, E y x
  have D : bil 16 16 (Te Xn Mn A C) x x ≤ bil 16 16 T x x := by
    unfold T Tl; split_ifs; swap; /-> h✝ : ¬min A C = 0  ⊢ bil 16 16 (Te Xn Mn A C) x x ≤ bil 16 16 (fun u v => Te Xn Mn A C u v) x x -/ rfl
    --> h✝ : min A C = 0
    --> ⊢ bil 16 16 (Te Xn Mn A C) x x ≤ bil 16 16 (fun u v => Te Xn Mn A C u v + ∑ k ∈ range 16, L (16 * u + k) * L (16 * v + k)) x x
    rw [bil_add, le_add_iff_nonneg_right]; refine (sP (n:=16) fun k _ => mul_self_nonneg (∑ u<16, x u*L (16*u+k))).trans_eq ?_
    --> ⊢ ∑ i ∈ range 16, (∑ u ∈ range 16, x u * L (16 * u + i)) * ∑ u ∈ range 16, x u * L (16 * u + i) = bil 16 16 (fun u v => …) x x
    unfold bil; /-> ⊢ … = ∑ i ∈ range 16, ∑ j ∈ range 16, x i * … i j * x j -/ sring
  refine le_trans (b:=bil 16 16 (Te Xn Mn A C) x x-bil 16 16 T x x-(∑ u<16, ∑ v<16, E u v)/2) ?_ (by linarith only [B,D])
  --> ⊢ … ≤ bil 16 16 (Te Xn Mn A C) x x - bil 16 16 T x x - (∑ u ∈ range 16, ∑ v ∈ range 16, E u v) / 2
  rw [bil,bil,sum_div,← sum_sub_distrib,← sum_sub_distrib]; refine sL fun u hu => ?_
  --> u : ℕ;  hu : u < 16
  --> ⊢ … ≤ ∑ j ∈ range 16, x u * Te Xn Mn A C u j * x j - ∑ j ∈ range 16, x u * T u j * x j - (∑ v ∈ range 16, E u v) / 2
  simp only [E,sum_sub_distrib,sum_add_distrib,mul_assoc,← mul_sum,sdl hu,M,T]; /-> ⊢ … ≤ x u * ∑ i ∈ range 16, Te Xn Mn A C u i * x i - x u * ∑ i ∈ range 16, Tl Xn Mn A C L u i * x i - (x u ^ 2 * (2 * Tl Xn Mn A C L u u + ∑ x ∈ range 16, if u ≠ x ∧ (min A C = 0 ∨ mask u x = 1) then |Tl Xn Mn A C L u x + Tl Xn Mn A C L x u| else 0) - 2 * (x u * ∑ i ∈ range 16, Tl Xn Mn A C L u i * x i)) / 2 -/ lcomb x u^2/2*(h u hu).le
def Gt (a b c d : ℕ) := ∑ k<4, g3 k/3*Tm k a c*Tm (bar k) b d
lemma apT (h : 4*A+4 ≤ N) (hp : p<4) (f) : ap N (Tm k) f (4*A+p) = ∑ u<4, Tm k (4*min A 1+p) (4*min A 1+u)*f (4*A+u) := by
  rw [ap_blk 4 om! om! fun v h => ?_, dv hp]
  --> ⊢ ∑ u ∈ range 4, Tm k (4 * A + p) (4 * A + u) * f (4 * A + u) = …
  · refine sC fun u hu => congrArg (·*_) ?_
    --> u : ℕ;  hu : u < 4  ⊢ Tm k (4 * A + p) (4 * A + u) = Tm k (4 * min A 1 + p) (4 * min A 1 + u)
    obtain rfl|h := A.eq_zero_or_pos; /-> h : 4 * 0 + 4 ≤ N  ⊢ Tm k (4 * 0 + p) (4 * 0 + u) = Tm k (4 * min 0 1 + p) (4 * min 0 1 + u) -/ rfl
    --> h : A > 0
    rw [min_eq_right h]; /-> ⊢ Tm k (4 * A + p) (4 * A + u) = Tm k (4 * 1 + p) (4 * 1 + u) -/ interval_cases p <;> interval_cases u <;> so [Tm,Cm,hm,sh,pp,up,zz,dl0,dl1] <;> split_ifs <;> first | rfl | omega
  --> v : ℕ;  h : (4 * A + p) / 4 ≠ v / 4  ⊢ Tm k (4 * A + p) v = 0
  have : sh (4*A+p) v = 0 := by unfold sh dl; /-> ⊢ (7 / 8 * ((if 4 * A + p = 2 then 1 else 0) - if 4 * A + p = 1 then 1 else 0) * if v = 0 then 1 else 0) = 0 -/ grind
  so [Tm,Cm,hm,dl0,this]; /-> ⊢ (if k < 3 then if k = 0 then 0 else if k = 1 then 0 * pp (4 * A + p) * zz v else 0 * up (4 * A + p) * zz v else (0 * (dl ((4 * A + p) % 4) 2 - dl ((4 * A + p) % 4) 1) * (dl (v % 4) 1 - dl v 3 / 2) + 0) / 32) = 0 -/ grind
lemma G0_eq (hA : 4*A+4 ≤ N) (hC : 4*C+4 ≤ N) (hp : p<4) (hq : q<4) (e : Mat) :
    ∑ v<16, G0 (min A 1) (min C 1) (4*p+q) v*e (4*A+v/4) (4*C+v%4) = 2*(GG N e (4*A+p) (4*C+q)-ap N (Hm-hm) (e · (4*C+q)) (4*A+p)-ap N (Hm-hm) (e (4*A+p)) (4*C+q)) := by
  trans 2*∑ k<4, g3 k/3*ap N (Tm k) (fun c => ap N (Tm (bar k)) (e c) (4*C+q)) (4*A+p)
  --> ⊢ … = 2 * ∑ k ∈ range 4, g3 k / 3 * ap N (Tm k) (fun c => ap N (Tm (bar k)) (e c) (4 * C + q)) (4 * A + p)
  · rw [sMul 4 4]; so [apT,G0,chop_eq,dv,md]; /-> ⊢ ∑ i ∈ range 4, ∑ i_1 ∈ range 4, (2 * ∑ i_2 ∈ range 4, g3 i_2 / 3 * Tm i_2 (4 * min A 1 + p) (4 * min A 1 + i) * Tm (bar i_2) (4 * min C 1 + q) (4 * min C 1 + i_1)) * e (4 * A + i) (4 * C + i_1) = 2 * ∑ i ∈ range 4, g3 i / 3 * ∑ u ∈ range 4, Tm i (4 * min A 1 + p) (4 * min A 1 + u) * ∑ u_1 ∈ range 4, Tm (bar i) (4 * min C 1 + q) (4 * min C 1 + u_1) * e (4 * A + u) (4 * C + u_1) -/ sring
  --> ⊢ 2 * ∑ k ∈ range 4, g3 k / 3 * ap N (Tm k) (fun c => ap N (Tm (bar k)) (e c) (4 * C + q)) (4 * A + p) = …
  have this (a b) : GG N e a b = ∑ k<4, g3 k/3*ap N (Cm k) (fun c => ap N (Cm (bar k)) (e c) b) a := by unfold GG Gm ap; /-> ⊢ ∑ c ∈ range N, ∑ d ∈ range N, (∑ k ∈ range 4, g3 k / 3 * Cm k a c * Cm (bar k) b d) * e c d = ∑ k ∈ range 4, g3 k / 3 * ∑ v ∈ range N, Cm k a v * (fun c => ∑ v ∈ range N, Cm (bar k) b v * e c v) v -/ sring
  have T (k) (h : k<3) : Tm k = Cm k := by ext; /-> ⊢ Tm k x✝¹ x✝ = Cm k x✝¹ x✝ -/ exact if_pos h
  have T0 (f w) (h : w<N) : ap N (Cm 0) f w = f w := sdl h f
  have T3 (f w) : ap N (Tm 3) f w = ap N (Cm 3) f w-ap N (Hm-hm) f w/32 := by simp [ap,Tm,Cm]; /-> ⊢ ∑ i ∈ range N, (hm w i + sh w i) / 32 * f i = ∑ i ∈ range N, (Hm w i + sh w i) / 32 * f i - (∑ i ∈ range N, (Hm w i - hm w i) * f i) / 32 -/ sring
  rw [this]; norm_num [s4,bar,g3]; so [T,T0,T3]; ring
lemma nx_add (i A) : nx i (4*2^i*A+a) = 4*2^i*A+nx i a ∧ gb i (4*2^i*A+a) = gb i a := by
  have : gb i (4*2^i*A+a) = gb i a := by rw [gb,gb,pw,mul_comm 4,mul_assoc,Nat.mul_add_div pos!]; /-> ⊢ (4 * A + a / 2 ^ i) % 4 = a / 2 ^ i % 4 -/ omega
  rw [nx,nx,this]; have : gb i a*pw i ≤ a := by grw [gb,Nat.mod_le,Nat.div_mul_le_self]
  --> ⊢ 4 * 2 ^ i * A + a + 3 * pw i - 2 * gb i a * pw i = 4 * 2 ^ i * A + (a + 3 * pw i - 2 * gb i a * pw i) ∧ gb i a = gb i a
  have : gb i a*pw i ≤ 3*pw i := by unfold gb; gcongr; /-> ⊢ a / pw i % 4 ≤ 3 -/ omega
  rw [mul_assoc 2]; /-> ⊢ 4 * 2 ^ i * A + a + 3 * pw i - 2 * (gb i a * pw i) = 4 * 2 ^ i * A + (a + 3 * pw i - 2 * (gb i a * pw i)) ∧ gb i a = gb i a -/ omega
lemma nl_add (h : k<11) : nl k (64*A+a) = 64*A+nl k a := by
  unfold nl; split_ifs with h
  --> h : k < 5  ⊢ nx k (64 * A + a) = 64 * A + nx k a
  · have := (@nx_add a k (16/2^k*A)).1; /-> this : nx k (4 * 2 ^ k * (16 / 2 ^ k * A) + a) = 4 * 2 ^ k * (16 / 2 ^ k * A) + nx k a -/ interval_cases k <;> rwa [← mul_assoc] at this
  --> h : ¬k < 5;  h✝ : k < 10  ⊢ 64 * A + a = 64 * A + a
  all_goals omega
lemma cb_mod (hi : i<5) (h : a%64 = c%64) (k : b%64 = d%64) : cb s i a b = cb s i c d := by
  rw [cb,cb,h,k,show gb i a = gb i c by unfold gb pw; /-> ⊢ a / 2 ^ i % 4 = c / 2 ^ i % 4 -/ interval_cases i <;> omega]
lemma ce_mod (h : a%64 = c%64) (e : b%64 = d%64) : ce s k a b = ce s k c d := by
  unfold ce; split_ifs; /-> h✝ : k < 5  ⊢ cb s k a b = cb s k c d -/ exacts [cb_mod om! h e,cb_mod om! e h,by rw [h,e]]
def nbr (s : ℕ) (e : Mat) (a b k : ℕ) := ce s k a b*e (nl k a) (nl (sw2 k) b)
lemma D0_eq (e : Mat) : ∑ v<16, D0 s (a%64) (b%64) v*e (4*(a/4)+v/4) (4*(b/4)+v%4) = DG s (a%64) (b%64)*e a b-2*∑ j<3, nbr s e a b (5*j) := by
  have S (c d) (x : ℝ) : ∑ v<16, dl v (c%4*4+d%4)*(x*e (4*(a/4)+v/4) (4*(b/4)+v%4)) = x*e (4*(a/4)+c%4) (4*(b/4)+d%4) := by
    rw [sOne (c%4*4+d%4) om! fun _ _ h => by simp [dl0 h], dl1 rfl, one_mul]; /-> ⊢ x * e (4 * (a / 4) + (c % 4 * 4 + d % 4) / 4) (4 * (b / 4) + (c % 4 * 4 + d % 4) % 4) = … -/ congr 3 <;> omega
  have L (k a) (h : k=0 ∨ k=5 ∨ k=10) : 4*(a/4)+nl k (a%64)%4 = nl k a := by obtain rfl|rfl|rfl := h <;> simp [nl,nx,gb,pw] <;> omega
  simp only [D0,s3,sub_mul,add_mul,mul_assoc,sum_sub_distrib,sum_add_distrib,← mul_sum,S,nbr]; so [sw2,L,ce_mod (Nat.mod_mod a _) (Nat.mod_mod b _), show ∀ a, 4*(a/4)+a%64%4 = a from om!]
def cl (a : ℕ) := min a (M0+a%M0)
def HE (Xn Mn : ℕ → ℕ → ℕ) (N b : ℕ) (x : Vec) (i a : ℕ) := 2*Fr Xn Mn (cl a) b*ap N (lf (2^i) hm) (fun a => Mr Mn (cl a) b*x a) a
  -(if i<5 then 2*∑ s<2, Ur Xn Mn s (cl a) b*(cb s i a b*(Ur Xn Mn s (cl (nx i a)) b*x (nx i a))) else 0)-Gen.bond Xn Mn i (cl a) b*x a
lemma triQ {x y z : ℝ} (hx : 0<x) (hy : 0<y) (hz : 0<z) (a b c) : 0 ≤ tri x y z*a^2+tri y x z*b^2+tri z x y*c^2+2*(z*a*b+y*a*c+x*b*c) := by
  have S (x y z) : tri x y z = tri x z y := by rw [tri,tri,mul_comm,add_comm,abs_sub_comm]
  have A {x y z : ℝ} (hx : 0<x) (hy : 0<y) (hz : 0<z) (h : y+z ≤ y*z/x) (a b c) : 0 ≤ tri x y z*a^2+tri y x z*b^2+tri z x y*c^2+2*(z*a*b+y*a*c+x*b*c) := by
    have B (y z) : z-x ≤ tri y x z := le_max_of_le_right (le_abs.2 (.inr lin!))
    grw [← B, ← B, tri, ← le_max_left, min_eq_right h]; rw [le_div_iff₀ hx] at h
    --> h : (y + z) * x ≤ y * z
    --> ⊢ 0 ≤ (y + z) * a ^ 2 + (z - x) * b ^ 2 + (y - x) * c ^ 2 + 2 * (z * a * b + y * a * c + x * b * c)
    refine nonneg_of_mul_nonneg_left (b:=y+z) ?_ pos!; /-> ⊢ 0 ≤ ((y + z) * a ^ 2 + (z - x) * b ^ 2 + (y - x) * c ^ 2 + 2 * (z * a * b + y * a * c + x * b * c)) * (y + z) -/ lcomb h*(b-c)^2+sq_nonneg (z*(a+b)+y*(a+c))
  obtain h|h1 := le_total (y+z) (y*z/x); /-> h : y + z ≤ y * z / x -/ exact A hx hy hz h ..
  --> h1 : y * z / x ≤ y + z
  obtain h|h2 := le_total (x+z) (x*z/y); /-> h : x + z ≤ x * z / y -/ lcomb A hy hx hz h b a c+S z y x*c^2
  --> h2 : x * z / y ≤ x + z
  obtain h|h3 := le_total (x+y) (x*y/z); /-> h : x + y ≤ x * y / z -/ lcomb A hz hx hy h c a b+S x z y*a^2+S y z x*b^2
  --> h3 : x * y / z ≤ x + y
  grw [tri, ← le_max_left, tri, ← le_max_left, tri, ← le_max_left, min_eq_left h1, min_eq_left h2, min_eq_left h3]
  --> ⊢ 0 ≤ y * z / x * a ^ 2 + x * z / y * b ^ 2 + x * y / z * c ^ 2 + 2 * (z * a * b + y * a * c + x * b * c)
  exact le_of_le_of_eq (b:=(y*z*a+x*z*b+x*y*c)^2/(x*y*z)) pos! (by field)
lemma cellQ (i a b) (x y z : ℝ) : 2*(Fr Xn Mn (a+2^i) b*y-Fr Xn Mn a b*x)*(Mr Mn a b*x-if a<4*2^i then Mr Mn (a+2^i+2^i) b*z/2 else 0)
    -(if i<5 then 2*∑ s<2, Ur Xn Mn s a b*(cb s i a b*(Ur Xn Mn s (a+2^i) b*y)) else 0)*x ≤
    el Xn Mn i a b 1*x^2+el Xn Mn i a b 2*y^2+if a<4*2^i then el Xn Mn i a b 3*z^2 else 0 := by
  have M (a) : 0<Mr Mn a b := by unfold Mr; /-> ⊢ 0 < ↑(Mn (max a b) (min a b) + 1) -/ positivity
  have X (a) : 0<Xr Xn a b := by unfold Xr mN; /-> ⊢ 0 < ↑((Xn (max (xc a) (xc b)) (min (xc a) (xc b)) + 1) * (MSN (a / 1024 % 2) + 1) * (MSN (b / 1024 % 2) + 1)) -/ positivity
  have H (x : ℝ) : x*0.5 = x/2 := by ring
  by_cases h : a<4*2^i <;> so [el,pw,H,Ur,s2,Fr] <;> generalize e : ite (i<5) (_-_:ℝ) _ = w
  --> h : a < 4 * 2 ^ i;  w : ℝ
  --> e : (if i < 5 then Xr Xn (a + 2 ^ i) b * Mr Mn (a + 2 ^ i) b * Mr Mn a b - (cb 0 i a b * sw 0 a * sw 0 (a + 2 ^ i) * sw 0 b * sw 0 b * (Xr Xn a b * Mr Mn a b) * (Xr Xn (a + 2 ^ i) b * Mr Mn (a + 2 ^ i) b) + cb 1 i a b * sw 1 a * sw 1 (a + 2 ^ i) * sw 1 b * sw 1 b * Mr Mn a b * Mr Mn (a + 2 ^ i) b) else Xr Xn (a + 2 ^ i) b * Mr Mn (a + 2 ^ i) b * Mr Mn a b) = w
  --> ⊢ (long)
  · have P (c) := half_pos (mul_pos (mul_pos (X c) (M c)) (M (a+2^i+2^i)))
    --> P : ∀ (c : ℕ), 0 < Xr Xn c b * Mr Mn c b * Mr Mn (a + 2 ^ i + 2 ^ i) b / 2  ⊢ (long)
    split_ifs at e ⊢ <;> lcomb triQ (z:=max w 1) (P (a+2^i)) (P a) pos! (-x) y z+le_max_left w 1*(x+y)^2+2*x*y*e
  --> h : ¬a < 4 * 2 ^ i;  w : ℝ
  --> e : (if i < 5 then Xr Xn (a + 2 ^ i) b * Mr Mn (a + 2 ^ i) b * Mr Mn a b - (cb 0 i a b * sw 0 a * sw 0 (a + 2 ^ i) * sw 0 b * sw 0 b * (Xr Xn a b * Mr Mn a b) * (Xr Xn (a + 2 ^ i) b * Mr Mn (a + 2 ^ i) b) + cb 1 i a b * sw 1 a * sw 1 (a + 2 ^ i) * sw 1 b * sw 1 b * Mr Mn a b * Mr Mn (a + 2 ^ i) b) else Xr Xn (a + 2 ^ i) b * Mr Mn (a + 2 ^ i) b * Mr Mn a b) = w
  --> ⊢ (long)
  have : 2*w*x*y ≤ |w| *(x^2+y^2) := by
    obtain ⟨e,h⟩|⟨e,h⟩ := abs_cases w <;> rw [e]
    --> e : |w| = w;  h : 0 ≤ w  ⊢ 2 * w * x * y ≤ w * (x ^ 2 + y ^ 2)
    lcomb h*(x-y)^2; /-> e : |w| = -w;  h : w < 0  ⊢ 2 * w * x * y ≤ -w * (x ^ 2 + y ^ 2) -/ lcomb h.le*(x+y)^2
  split_ifs at e ⊢ <;> lcomb this+2*x*y*e
lemma bondQ (hN : M0 ∣ N) (hi : i ≤ N2) (x : Vec) : ∑ a<N, mu (a/M0)*(x a*HE Xn Mn N b x i a) ≤ 0 := by
  obtain ⟨M,rfl⟩ : 2^i*4 ∣ N := by interval_cases i <;> omega
  --> ⊢ ∑ a ∈ range (2 ^ i * 4 * M), mu (a / 2048) * (x a * HE Xn Mn (2 ^ i * 4 * M) b x i a) ≤ 0
  rw [mul_assoc, sMul, sMul 4]; refine sN fun A hA => ?_
  --> A : ℕ;  hA : A < M
  --> ⊢ ∑ j ∈ range 4, ∑ j_1 ∈ range (2 ^ i), mu ((2 ^ i * (4 * A + j) + j_1) / 2048) * (x (2 ^ i * (4 * A + j) + j_1) * HE Xn Mn (2 ^ i * (4 * M)) b x i (2 ^ i * (4 * A + j) + j_1)) ≤ 0
  rw [sum_comm]; refine sN fun r hr => ?_; clear hN
  --> r : ℕ;  hr : r < 2 ^ i
  --> ⊢ ∑ x_1 ∈ range 4, mu ((2 ^ i * (4 * A + x_1) + r) / 2048) * (x (2 ^ i * (4 * A + x_1) + r) * HE Xn Mn (2 ^ i * (4 * M)) b x i (2 ^ i * (4 * A + x_1) + r)) ≤ 0
  obtain ⟨C,m,e,H⟩ : ∃ C m, (A=0 ↔ C=0) ∧ ∀ k<4, cl (2^i*(4*A+k)+r) = 2^i*(4*C+k)+r ∧ (2^i*(4*A+k)+r)/M0 = m := by
    use min A (2^(N2-i)+A%2^(N2-i)), A/2^(N2-i); unfold cl; /-> ⊢ (A = 0 ↔ min A (2 ^ (9 - i) + A % 2 ^ (9 - i)) = 0) ∧ ∀ k < 4, min (2 ^ i * (4 * A + k) + r) (2048 + (2 ^ i * (4 * A + k) + r) % 2048) = 2 ^ i * (4 * min A (2 ^ (9 - i) + A % 2 ^ (9 - i)) + k) + r ∧ (2 ^ i * (4 * A + k) + r) / 2048 = A / 2 ^ (9 - i) -/ interval_cases i <;> simp only [Nat.reduceSub,Nat.reducePow] at hr ⊢ <;> exact ⟨om!,om!⟩
  so [H,← mul_sum]; refine mul_nonpos_of_nonneg_of_nonpos (mu_pos _).le ?_
  --> ⊢ ∑ i_1 ∈ range 4, x (2 ^ i * (4 * A + i_1) + r) * HE Xn Mn (2 ^ i * (4 * M)) b x i (2 ^ i * (4 * A + i_1) + r) ≤ 0
  have G (A k) (h : k<4) : gb i (2^i*(4*A+k)+r) = k := by rw [gb,pw,dv hr,md h]
  have P (A k) : 2^i*(4*A+k)+r+2^i = 2^i*(4*A+(k+1))+r := by ring
  have Q (k) : 2^i*(4*C+(k+1))+r-k*2^i = 2^i*(4*C+1)+r := Nat.sub_eq_of_eq_add (by ring)
  have R : nx i (2^i*(4*A+1)+r) = 2^i*(4*A+2)+r := by rw [nx, G _ _ om!, pw]; /-> ⊢ 2 ^ i * (4 * A + 1) + r + 3 * 2 ^ i - 2 * 1 * 2 ^ i = 2 ^ i * (4 * A + 2) + r -/ exact Nat.sub_eq_of_eq_add (by ring)
  have L (k) (h : k<4) : 2^i*(4*C+k)+r<4*2^i ↔ A=0 := by rw [← Nat.div_lt_iff_lt_mul om!, dv hr]; /-> ⊢ 4 * C + k < 4 ↔ A = 0 -/ omega
  have Z (s k) (h : k<4 ∧ k ≠ 1) : cb s i (2^i*(4*A+k)+r) b = 0 := by so [cb,G]
  have W (s) (h : i<5) : cb s i (2^i*(4*C+1)+r) b = cb s i (2^i*(4*A+1)+r) b := cb_mod h (by rw [← (H 1 om!).1, cl]; omega) rfl
  have := @cellQ Xn Mn i (2^i*(4*C+1)+r) b (x (2^i*(4*A+1)+r)) (x (2^i*(4*A+2)+r)) (x (2^i*(4*A+3)+r))
  simp only [P,L 1 om!,Nat.reduceAdd] at this
  so [HE,ap_lf,dv,md,ap_hm,H,Gen.bond,G,pw,P,Q,← not_lt (b:=4*2^i),L]
  by_cases a : A=0 <;> by_cases b : i<5 <;> so [s4,s2,R,H,Z,W,dl0,dl1] at this ⊢ <;> linarith only [this]
lemma Hm_lf (k) : Hm a b = ∑ i<k, lf (2^i) hm a b+lf (2^k) Hm a b := by
  induction k with
  --> ⊢ Hm a b = ∑ i ∈ range 0, lf (2 ^ i) hm a b + lf (2 ^ 0) Hm a b
  | zero => simp [lf,dl,Nat.mod_one]
  | succ k ih =>
    --> ih : Hm a b = ∑ i ∈ range k, lf (2 ^ i) hm a b + lf (2 ^ k) Hm a b
    --> ⊢ Hm a b = ∑ i ∈ range (k + 1), lf (2 ^ i) hm a b + lf (2 ^ (k + 1)) Hm a b
    rw [ih, sum_range_succ, add_assoc, add_right_inj, lf, lf, lf, Hm_eq, pow_succ, ← Nat.div_div_eq_div_mul, ← Nat.div_div_eq_div_mul]
    --> ⊢ dl (a % 2 ^ k) (b % 2 ^ k) * (hm (a / 2 ^ k) (b / 2 ^ k) + dl (a / 2 ^ k % 2) (b / 2 ^ k % 2) * Hm (a / 2 ^ k / 2) (b / 2 ^ k / 2)) = dl (a % 2 ^ k) (b % 2 ^ k) * hm (a / 2 ^ k) (b / 2 ^ k) + dl (a % (2 ^ k * 2)) (b % (2 ^ k * 2)) * Hm (a / 2 ^ k / 2) (b / 2 ^ k / 2)
    simp only [dl,Nat.ext_div_mod_iff (2^k) (a%(2^k*2)),Nat.mod_mul_right_div_self,Nat.mod_mul_right_mod]; /-> ⊢ (if a % 2 ^ k = b % 2 ^ k then 1 else 0) * (hm (a / 2 ^ k) (b / 2 ^ k) + (if a / 2 ^ k % 2 = b / 2 ^ k % 2 then 1 else 0) * Hm (a / 2 ^ k / 2) (b / 2 ^ k / 2)) = (if a % 2 ^ k = b % 2 ^ k then 1 else 0) * hm (a / 2 ^ k) (b / 2 ^ k) + (if a / 2 ^ k % 2 = b / 2 ^ k % 2 ∧ a % 2 ^ k = b % 2 ^ k then 1 else 0) * Hm (a / 2 ^ k / 2) (b / 2 ^ k / 2) -/ grind
def RowE (Xn Mn : ℕ → ℕ → ℕ) (N b : ℕ) (x : Vec) (a : ℕ) := ∑ i<N2, HE Xn Mn N b x (i+1) a+
  Fr Xn Mn (cl a) b*(2*ap N (lf M1 Hm) (fun a => Mr Mn (cl a) b*x a) a-Dt (cl a/M1)*(Mr Mn (cl a) b*x a))
variable [Static] [Psd2] [Len]
lemma bx_eq : ∃ k, bx 0 = M1*2^(k+1) ∧ bx 0 = 64*bx 6 := by
  obtain ⟨k,e⟩ := Nat.exists_eq_add_of_le' (Len.h.trans' om! : N0 ≤ _)
  --> k : ℕ;  e : Len.L = k + 11
  use k; simp only [bx,e,Nat.reduceSubDiff,Nat.sub_zero,pow_add]; /-> ⊢ 2 ^ k * 2 ^ 11 = 1024 * (2 ^ k * 2 ^ 1) ∧ 2 ^ k * 2 ^ 11 = 64 * (2 ^ k * 2 ^ 5) -/ omega
lemma rowQ (b) (x : Vec) : ∑ a<bx 0, mu (a/M0)*(x a*RowE Xn Mn (bx 0) b x a) ≤ 0 := by
  obtain ⟨k,e,-⟩ := bx_eq
  --> k : ℕ;  e : bx 0 = 1024 * 2 ^ (k + 1)
  simp only [RowE,mul_add,sum_add_distrib,mul_sum]; refine add_nonpos (sum_comm.trans_le (sN fun i _ => bondQ om! om! x)) ?_
  --> ⊢ ∑ x_1 ∈ range (bx 0), mu (x_1 / 2048) * (x x_1 * (Fr Xn Mn (cl x_1) b * (2 * ap (bx 0) (lf 1024 Hm) (fun a => Mr Mn (cl a) b * x a) x_1 - Dt (cl x_1 / 1024) * (Mr Mn (cl x_1) b * x x_1)))) ≤ 0
  rw [e,sMul,sum_comm]; refine sN fun r hr => ?_
  --> r : ℕ;  hr : r < 1024
  --> ⊢ ∑ x_1 ∈ range (2 ^ (k + 1)), mu ((1024 * x_1 + r) / 2048) * (x (1024 * x_1 + r) * (Fr Xn Mn (cl (1024 * x_1 + r)) b * (2 * ap (1024 * 2 ^ (k + 1)) (lf 1024 Hm) (fun a => Mr Mn (cl a) b * x a) (1024 * x_1 + r) - Dt (cl (1024 * x_1 + r) / 1024) * (Mr Mn (cl (1024 * x_1 + r)) b * x (1024 * x_1 + r))))) ≤ 0
  refine le_trans (le_of_eq ?_) (mul_nonpos_of_nonneg_of_nonpos (a:=(Xn (max (M1+r) (xc b)) (min (M1+r) (xc b))+1:ℝ)*mN (b/M1)*4096) pos! (tailOK (k+1) fun t => Mr Mn (cl (M1*t+r)) b*x (M1*t+r)))
  --> ⊢ … = (↑(Xn (max (1024 + r) (xc b)) (min (1024 + r) (xc b))) + 1) * ↑(mN (b / 1024)) * 4096 * ∑ w ∈ range (2 ^ (k + 1)), mL w * mu (w / 2) * (Mr Mn (cl (1024 * w + r)) b * x (1024 * w + r)) * (2 * ap (2 ^ (k + 1)) Hm (fun t => Mr Mn (cl (1024 * t + r)) b * x (1024 * t + r)) w - Dt w * (Mr Mn (cl (1024 * w + r)) b * x (1024 * w + r)))
  rw [mul_sum]; refine sC fun t _ => ?_; clear e
  --> t : ℕ;  x✝ : t < 2 ^ (k + 1)  ⊢ (long)
  rw [ap_lf om!, dv hr, md hr]
  --> ⊢ mu ((1024 * t + r) / 2048) * (x (1024 * t + r) * (Fr Xn Mn (cl (1024 * t + r)) b * (2 * ap (2 ^ (k + 1)) Hm (fun v => Mr Mn (cl (1024 * v + r)) b * x (1024 * v + r)) t - Dt (cl (1024 * t + r) / 1024) * (Mr Mn (cl (1024 * t + r)) b * x (1024 * t + r))))) = … * (mL t * mu (t / 2) * (Mr Mn (cl (1024 * t + r)) b * x (1024 * t + r)) * (2 * ap (2 ^ (k + 1)) Hm … t - Dt t * (Mr Mn (cl (1024 * t + r)) b * x (1024 * t + r))))
  obtain rfl|_ := t.eq_zero_or_pos
  --> x✝ : 0 < 2 ^ (k + 1)
  --> ⊢ mu ((1024 * 0 + r) / 2048) * (x (1024 * 0 + r) * (Fr Xn Mn (cl (1024 * 0 + r)) b * (2 * ap (2 ^ (k + 1)) Hm … 0 - Dt (cl (1024 * 0 + r) / 1024) * (Mr Mn (cl (1024 * 0 + r)) b * x (1024 * 0 + r))))) = … * (mL 0 * mu (0 / 2) * (Mr Mn (cl (1024 * 0 + r)) b * x (1024 * 0 + r)) * (2 * ap (2 ^ (k + 1)) Hm … 0 - Dt 0 * (Mr Mn (cl (1024 * 0 + r)) b * x (1024 * 0 + r))))
  · rw [Dt, if_pos (by unfold cl; omega)]; /-> ⊢ mu ((1024 * 0 + r) / 2048) * (x (1024 * 0 + r) * (Fr Xn Mn (cl (1024 * 0 + r)) b * (… - 0 * …))) = … -/ simp [ap,Hm0,Dt]
  --> h✝ : t > 0
  obtain ⟨a,b,c⟩ : cl (M1*t+r)/M1 = min t (2+t%2) ∧ xc (cl (M1*t+r)) = M1+r ∧ (M1*t+r)/M0 = t/2 := by unfold xc cl; /-> ⊢ min (1024 * t + r) (2048 + (1024 * t + r) % 2048) / 1024 = min t (2 + t % 2) ∧ min (min (1024 * t + r) (2048 + (1024 * t + r) % 2048)) (1024 + min (1024 * t + r) (2048 + (1024 * t + r) % 2048) % 1024) = 1024 + r ∧ (1024 * t + r) / 2048 = t / 2 -/ omega
  have : min t (2+t%2)%2 = t%2 := om!
  rw [Fr,Xr,a,b,c,mL,mN,this,← mN,show Dt (min t (2+t%2)) = Dt t by unfold Dt; grind]; push_cast; ring
def DE (s : ℕ) (u : Mat) (a b : ℕ) := u a b*(DG s (a%64) (b%64)*u a b-2*∑ k<11, nbr s u a b k)
lemma lmiQ (h : Tiles Xn Mn) (x : Mat) (h0 : x 0 0 = 0) : ∑ a<bx 0, ∑ b<bx 0, mu (a/M0)*mu (b/M0)*
    (2*Fr Xn Mn (cl a) (cl b)*x a b*GG (bx 0) (fun a b => Mr Mn (cl a) (cl b)*x a b) a b+∑ s<2, DE s (fun a b => Ur Xn Mn s (cl a) (cl b)*x a b) a b) ≤ 0 := by
  let E (a b) := rest Xn Mn (cl a) (cl b)*x a b+∑ v<16, Te Xn Mn (cl a/4) (cl b/4) (4*(a%4)+b%4) v*x (4*(a/4)+v/4) (4*(b/4)+v%4)
  have D : 4 ∣ bx 0 := by obtain ⟨k,-,e⟩ := bx_eq; /-> k : ℕ;  e : bx 0 = 64 * bx 6 -/ omega
  obtain ⟨c,c1,c2⟩ : ∃ c : ℕ → ℕ, (∀ A, c A<M1) ∧ ∀ A, ∀ p<4, cl (4*A+p) = 4*c A+p ∧ (4*A+p)/M0 = 4*A/M0 :=
    ⟨fun A => cl (4*A)/4,by simp only [cl]; omega,by simp only [cl]; /-> ⊢ ∀ (A p : ℕ), p < 4 → min (4 * A + p) (2048 + (4 * A + p) % 2048) = 4 * (min (4 * A) (2048 + 4 * A % 2048) / 4) + p ∧ (4 * A + p) / 2048 = 4 * A / 2048 -/ omega⟩
  have T : ∑ a<bx 0, ∑ b<bx 0, mu (a/M0)*mu (b/M0)*(x a b*E a b) ≤ 0 := by
    rw [sDiv 4 D]; refine sN fun A _ => ?_; rw [sum_comm, sDiv 4 D]; refine sN fun C _ => ?_
    --> A : ℕ;  x✝¹ : A < bx 0 / 4;  C : ℕ;  x✝ : C < bx 0 / 4
    --> ⊢ ∑ j ∈ range 4, ∑ x_1 ∈ range 4, mu ((4 * A + x_1) / 2048) * mu ((4 * C + j) / 2048) * (x (4 * A + x_1) (4 * C + j) * E (4 * A + x_1) (4 * C + j)) ≤ 0
    have := tileQ h (c1 A) (c1 C) fun v => x (4*A+v/4) (4*C+v%4)
    --> this : ∑ u ∈ range 16, x (4 * A + u / 4) (4 * C + u % 4) * (rest Xn Mn (4 * c A + u / 4) (4 * c C + u % 4) * x (4 * A + u / 4) (4 * C + u % 4) + ∑ v ∈ range 16, Te Xn Mn (c A) (c C) u v * x (4 * A + v / 4) (4 * C + v % 4)) ≤ 0
    rw [sMul 4 4, sum_comm] at this; so [E,c2,dv,md,← mul_sum] at this ⊢
    --> this : ∑ i ∈ range 4, ∑ i_1 ∈ range 4, x (4 * A + i_1) (4 * C + i) * (rest Xn Mn (4 * c A + i_1) (4 * c C + i) * x (4 * A + i_1) (4 * C + i) + ∑ v ∈ range 16, Te Xn Mn (c A) (c C) (4 * i_1 + i) v * x (4 * A + v / 4) (4 * C + v % 4)) ≤ 0
    --> ⊢ mu (4 * A / 2048) * mu (4 * C / 2048) * ∑ i ∈ range 4, ∑ i_1 ∈ range 4, x (4 * A + i_1) (4 * C + i) * (rest Xn Mn (4 * c A + i_1) (4 * c C + i) * x (4 * A + i_1) (4 * C + i) + ∑ i_2 ∈ range 16, Te Xn Mn (c A) (c C) (4 * i_1 + i) i_2 * x (4 * A + i_2 / 4) (4 * C + i_2 % 4)) ≤ 0
    exact mul_nonpos_of_nonneg_of_nonpos (mul_pos (mu_pos _) (mu_pos _)).le this
  have R (x : Mat) := sN (n:=bx 0) fun b _ => mul_nonpos_of_nonneg_of_nonpos (mu_pos (b/M0)).le (rowQ (Xn:=Xn) (Mn:=Mn) (cl b) (x b))
  --> R : ∀ (x : Mat), ∑ i ∈ range (bx 0), mu (i / 2048) * ∑ a ∈ range (bx 0), mu (a / 2048) * (x i a * RowE Xn Mn (bx 0) (cl i) (x i) a) ≤ 0
  simp only [mul_sum] at R
  --> R : ∀ (x : Mat), ∑ i ∈ range (bx 0), ∑ i_1 ∈ range (bx 0), mu (i / 2048) * (mu (i_1 / 2048) * (x i i_1 * RowE Xn Mn (bx 0) (cl i) (x i) i_1)) ≤ 0
  refine le_trans (le_of_eq ?_) (add_nonpos (add_nonpos T (R x)) (sum_comm.trans_le (R fun b a => x a b)))
  --> ⊢ … = ∑ a ∈ range (bx 0), ∑ b ∈ range (bx 0), mu (a / 2048) * mu (b / 2048) * (x a b * E a b) + ∑ i ∈ range (bx 0), ∑ i_1 ∈ range (bx 0), mu (i / 2048) * (mu (i_1 / 2048) * (x i i_1 * RowE Xn Mn (bx 0) (cl i) (x i) i_1)) + ∑ x_1 ∈ range (bx 0), ∑ y ∈ range (bx 0), mu (y / 2048) * (mu (x_1 / 2048) * (x x_1 y * RowE Xn Mn (bx 0) (cl y) (fun a => x a y) x_1))
  simp only [← sum_add_distrib]; refine sC fun a ha => sC fun b hb => ?_; clear R T
  --> a : ℕ;  ha : a < bx 0;  b : ℕ;  hb : b < bx 0
  --> ⊢ … = … + mu (a / 2048) * (mu (b / 2048) * (x a b * RowE Xn Mn (bx 0) (cl a) (x a) b)) + mu (b / 2048) * (mu (a / 2048) * (x a b * RowE Xn Mn (bx 0) (cl b) (fun a => x a b) a))
  have : E a b = rest Xn Mn (cl a) (cl b)*x a b+(Fr Xn Mn (cl a) (cl b)*∑ v<16, G0 (min (a/4) 1) (min (b/4) 1) (4*(a%4)+b%4) v*(fun a b => Mr Mn (cl a) (cl b)*x a b) (4*(a/4)+v/4) (4*(b/4)+v%4)+
      ∑ s<2, Ur Xn Mn s (cl a) (cl b)*(DG s (a%64) (b%64)*(Ur Xn Mn s (cl a) (cl b)*x a b)-2*∑ j<3, nbr s (fun a b => Ur Xn Mn s (cl a) (cl b)*x a b) a b (5*j))) := by
    have A (a) : min (cl a/4) 1 = min (a/4) 1 ∧ cl a%64 = a%64 := by unfold cl; /-> ⊢ min (min a (2048 + a % 2048) / 4) 1 = min (a / 4) 1 ∧ min a (2048 + a % 2048) % 64 = a % 64 -/ omega
    have B (a p) (h : p<4) : 4*(cl a/4)+p = cl (4*(a/4)+p) := by unfold cl; /-> ⊢ 4 * (min a (2048 + a % 2048) / 4) + p = min (4 * (a / 4) + p) (2048 + (4 * (a / 4) + p) % 2048) -/ omega
    simp only [← fun s => @D0_eq a b s fun a b => Ur Xn Mn s (cl a) (cl b)*x a b]
    so [E,Te,A,B,dv,md,Nat.div_add_mod,s2,add_right_inj]; sring
  rw [G0_eq (N:=bx 0) om! om! om! om! fun a b => Mr Mn (cl a) (cl b)*x a b] at this
  --> this : E a b = rest Xn Mn (cl a) (cl b) * x a b + (Fr Xn Mn (cl a) (cl b) * (2 * (GG (bx 0) … (4 * (a / 4) + a % 4) (4 * (b / 4) + b % 4) - ap (bx 0) (Hm - hm) (fun x_1 => Mr Mn (cl x_1) (cl (4 * (b / 4) + b % 4)) * x x_1 (4 * (b / 4) + b % 4)) (4 * (a / 4) + a % 4) - ap (bx 0) (Hm - hm) (fun b => Mr Mn (cl (4 * (a / 4) + a % 4)) (cl b) * x (4 * (a / 4) + a % 4) b) (4 * (b / 4) + b % 4))) + …)
  have H (f a) : ap (bx 0) (Hm-hm) f a = ∑ i<N2, ap (bx 0) (lf (2^(i+1)) hm) f a+ap (bx 0) (lf M1 Hm) f a := by
    unfold ap; rw [sum_comm, ← sum_add_distrib]; refine sC fun v _ => ?_
    --> v : ℕ;  x✝ : v < bx 0
    --> ⊢ (Hm - hm) a v * f v = ∑ x ∈ range 9, lf (2 ^ (x + 1)) hm a v * f v + lf 1024 Hm a v * f v
    rw [Pi.sub_apply, Pi.sub_apply, Hm_lf (N2+1), sum_range_succ', ← sum_mul]; simp [lf.eq_1 1,dl,Nat.mod_one]; /-> ⊢ (∑ k ∈ range 9, lf (2 ^ (k + 1)) hm a v + hm a v + lf 1024 Hm a v - hm a v) * f v = (∑ k ∈ range 9, lf (2 ^ (k + 1)) hm a v) * f v + lf 1024 Hm a v * f v -/ ring
  have M (a b) : Mr Mn a b = Mr Mn b a := by rw [Mr,Mr,max_comm,min_comm]
  have F (a b) : Fr Xn Mn a b = Fr Xn Mn b a := by rw [Fr,Fr,M,Xr,Xr,max_comm,min_comm,Nat.mul_right_comm]
  have U (a b s) : Ur Xn Mn s a b = Ur Xn Mn s b a := by rw [Ur,Ur,M,F,mul_comm (sw ..)]
  have K (s i a b) (h : i<5) : cb s i a (cl b) = cb s i a b := cb_mod h rfl (by unfold cl; /-> ha : a✝ < bx 0;  hb : b✝ < bx 0;  s i : ℕ;  h : i < 5  ⊢ min b (2048 + b % 2048) % 64 = b % 64 -/ omega)
  have Z : (if cl a+cl b=0 then 1000000000000 else 0:ℕ)*x a b = 0 := by simp +contextual [cl,h0]
  rw [this]; clear * - H M F U K Z
  simp only [Nat.div_add_mod,H,RowE,HE,rest,DE,nbr,sum_range_succ,sum_range_zero,ce,nl,sw2,↓reduceIte,Nat.reduceLT,Nat.reduceLeDiff,Nat.reduceAdd,Nat.reduceMul,Nat.reduceMod,Nat.reduceSub,K]
  simp -eta only [← funext (M (cl a)),← F (cl a) (cl b), show ∀ b, Mr Mn (cl b) (cl a) = id Mr Mn (cl a) (cl b) from fun _ => M .., show ∀ b s, Ur Xn Mn s (cl b) (cl a) = id Ur Xn Mn s (cl a) (cl b) from fun _ _ => U ..]
  simp only [id]; lcomb Z*mu (a/M0)*mu (b/M0)*x a b*Fr Xn Mn (cl a) (cl b)*Mr Mn (cl a) (cl b)
def om (s t : ℕ) := SW s (min t (M6+t%M6))^2*mS s (t/M6)
def Dir (s : ℕ) (y : Mat) := ∑ t<bx 6, ∑ u<bx 6, om s t*om s u*DD s fun a b => y (64*t+a) (64*u+b)/lam s (64*t+a)/lam s (64*u+b)
lemma DirE {y e : Mat} (h : ∀ a b, e a b = sw s (cl a)*sw s (cl b)*(if s=0 then 1/mu (a/M0)/mu (b/M0) else 1)*y a b) :
    Dir s y = ∑ a<bx 0, ∑ b<bx 0, mu (a/M0)*mu (b/M0)*DE s e a b := by
  obtain ⟨k,-,E⟩ := bx_eq
  --> k : ℕ;  E : bx 0 = 64 * bx 6
  rw [E,sMul]; refine sC fun t _ => ?_; rw [sum_comm,sMul]; refine sC fun u _ => ?_
  --> t : ℕ;  x✝¹ : t < bx 6;  u : ℕ;  x✝ : u < bx 6
  --> ⊢ (om s t * om s u * DD s fun a b => y (64 * t + a) (64 * u + b) / lam s (64 * t + a) / lam s (64 * u + b)) = ∑ j ∈ range 64, ∑ x ∈ range 64, mu ((64 * t + x) / 2048) * mu ((64 * u + j) / 2048) * DE s e (64 * t + x) (64 * u + j)
  rw [sum_comm,DD,ipA,mul_sum]; refine sC fun a ha => ?_; rw [mul_sum]; refine sC fun b hb => ?_; clear E
  --> a : ℕ;  ha : a < 64;  b : ℕ;  hb : b < 64  ⊢ (long)
  have C (t a) (h : a<64) : cl (64*t+a)/64 = min t (M6+t%M6) ∧ (64*t+a)/M0 = t/M6 := by unfold cl; /-> ⊢ min (64 * t + a) (2048 + (64 * t + a) % 2048) / 64 = min t (32 + t % 32) ∧ (64 * t + a) / 2048 = t / 32 -/ omega
  have L (a) : lam s (cl a) = lam s a := by clear * -; unfold lam cl; /-> ⊢ (if min a (2048 + a % 2048) < 64 then max 1 (LAM s (min a (2048 + a % 2048))) else 1) = if a < 64 then max 1 (LAM s a) else 1 -/ grind
  have := mu_pos (t/M6); have := mu_pos (u/M6)
  --> this✝ : 0 < mu (t / 32);  this : 0 < mu (u / 32)  ⊢ (long)
  obtain ⟨c,c1,c2⟩ : ∃ c, om s t*om s u = mu (t/M6)*mu (u/M6)*c^2 ∧ ∀ a<64, ∀ b<64, e (64*t+a) (64*u+b) = c*(y (64*t+a) (64*u+b)/lam s (64*t+a)/lam s (64*u+b)) := by
    refine ⟨SW s (min t (M6+t%M6))*SW s (min u (M6+u%M6))*if s=0 then 1/mu (t/M6)/mu (u/M6) else 1,?_,fun a ha b hb => ?_⟩
    --> ⊢ om s t * om s u = mu (t / 32) * mu (u / 32) * (SW s (min t (32 + t % 32)) * SW s (min u (32 + u % 32)) * if s = 0 then 1 / mu (t / 32) / mu (u / 32) else 1) ^ 2
    · unfold om mS; /-> ⊢ (SW s (min t (32 + t % 32)) ^ 2 * if s = 0 then 1 / mu (t / 32) else mu (t / 32)) * (SW s (min u (32 + u % 32)) ^ 2 * if s = 0 then 1 / mu (u / 32) else mu (u / 32)) = … -/ split_ifs <;> field
    --> ha✝ : a✝ < 64;  hb✝ : b✝ < 64
    --> ⊢ e (64 * t + a) (64 * u + b) = (SW s (min t (32 + t % 32)) * SW s (min u (32 + u % 32)) * if s = 0 then 1 / mu (t / 32) / mu (u / 32) else 1) * …
    simp only [h,sw,chop_eq,L,C t a ha,C u b hb]; /-> ⊢ (SW s (min t (32 + t % 32)) / lam s (64 * t + a) * (SW s (min u (32 + u % 32)) / lam s (64 * u + b)) * …) * y (64 * t + a) (64 * u + b) = (SW s (min t (32 + t % 32)) * SW s (min u (32 + u % 32)) * if s = 0 then 1 / mu (t / 32) / mu (u / 32) else 1) * … -/ ring
  replace C (t a h) := (C t a h).2
  --> C : ∀ (t a : ℕ), a < 64 → (64 * t + a) / 2048 = t / 32  ⊢ (long)
  simp only [DE,mul_sub,mul_sum]; refine congrArg₂ _ ?_ (sC fun k hk => ?_)
  on_goal 2 => obtain ⟨k1,k2⟩ := nl_inv k hk; have := (k2 a ha).1; have := ((nl_inv _ k1).2 b hb).1; rw [nbr, @ce_mod (64*t+a) _ a b _ _ om! om!, nl_add hk, nl_add k1]
  --> ⊢ om s t * om s u * (DG s a b * (… / lam s (64 * u + b)) * (y (64 * t + a) (64 * u + b) / lam s (64 * t + a) / lam s (64 * u + b))) = mu ((64 * t + a) / 2048) * mu ((64 * u + b) / 2048) * (e (64 * t + a) (64 * u + b) * (DG s ((64 * t + a) % 64) ((64 * u + b) % 64) * e (64 * t + a) (64 * u + b)))
  all_goals so [c1,c2,C,md]; ring
lemma lmiOK (h : lmi = 1) (e : Mat) (h0 : e 0 0 = 0) : ∃ y, 2*ip (bx 0) y (GG (bx 0) e)+Dir 0 y+Dir 1 e ≤ 0 := by
  obtain ⟨Xn,Mn,h⟩ := tiles h
  --> Xn Mn : ℕ → ℕ → ℕ;  h : Tiles Xn Mn
  have M (a b) : Mr Mn a b ≠ 0 := by unfold Mr; /-> ⊢ ↑(Mn (max a b) (min a b) + 1) ≠ 0 -/ positivity
  obtain ⟨x,rfl⟩ : ∃ x : Mat, e = fun a b => Mr Mn (cl a) (cl b)*x a b := ⟨_,funext₂ fun _ _ => (mul_div_cancel₀ _ (M _ _)).symm⟩
  --> ⊢ ∃ y, (2 * ip (bx 0) y (GG (bx 0) fun a b => Mr Mn (cl a) (cl b) * x a b) + Dir 0 y + Dir 1 fun a b => Mr Mn (cl a) (cl b) * x a b) ≤ 0
  refine ⟨fun a b => mu (a/M0)*mu (b/M0)*Fr Xn Mn (cl a) (cl b)*x a b,le_trans (le_of_eq ?_) (lmiQ h x (by simpa [M] using h0))⟩
  rw [DirE (s:=0) (e:=fun a b => Ur Xn Mn 0 (cl a) (cl b)*x a b), DirE (e:=fun a b => Ur Xn Mn 1 (cl a) (cl b)*x a b)]
  · simp only [ip,s2]; sring
  --> ⊢ ∀ (a b : ℕ), Ur Xn Mn 1 (cl a) (cl b) * x a b = (sw 1 (cl a) * sw 1 (cl b) * if 1 = 0 then 1 / mu (a / 2048) / mu (b / 2048) else 1) * (Mr Mn (cl a) (cl b) * x a b)
  all_goals intro a b; have := mu_pos (a/M0); have := mu_pos (b/M0); so [Ur]; field

end Numerics
end
end

section -- S.Prob

noncomputable section
namespace Numerics
set_option maxHeartbeats 400000
open Finset Gen
open MeasureTheory ProbabilityTheory Chance Real
variable {n b s : ℕ} {ι : Type} [Fintype ι]
lemma prodE {K : Type} [RCLike K] (f : ℕ → Draw → K) (h : ∀ i, Measurable (f i)) : ∫ d, ∏ i ∈ range n, f i (part d i) ∂law = ∏ i ∈ range n, ∫ d, f i d ∂law := by
  simp only [prod_range]
  --> ⊢ ∫ (d : Draw), ∏ i, f (↑i) (part d ↑i) ∂law = ∏ i, ∫ (d : Draw), f (↑i) d ∂law
  rw [(indep_part.precomp (@Fin.val_injective n)).integral_fun_prod_comp (f:=fun i : Fin n => f i) (by fun_prop) fun _ => (h _).aestronglyMeasurable]
  --> ⊢ ∏ i, ∫ (ω : Draw), f (↑i) (part ω ↑i) ∂law = ∏ i, ∫ (d : Draw), f (↑i) d ∂law
  congr! 1; /-> x✝ : Fin n;  a✝ : x✝ ∈ univ  ⊢ ∫ (ω : Draw), f (↑x✝) (part ω ↑x✝) ∂law = ∫ (d : Draw), f (↑x✝) d ∂law -/ rw [← integral_map (by fun_prop) (h _).aestronglyMeasurable, (law_part _).map_eq]
@[fun_prop] lemma m_ones : Measurable ones := by unfold ones; /-> ⊢ Measurable fun d => ∑ r ∈ range 8, pop (randint (part d r) 0 65536) -/ fun_prop
lemma genf (z : ℂ) : ∫ d, z^ones d ∂law = ((1+z)/2)^128 := by
  have A (n) : ∑ k<2^n, z^pop k = (1+z)^n := by
    have Z : pop 0 = 0 := by rw [pop]; /-> ⊢ (if 0 = 0 then 0 else 0 % 2 + pop (0 / 2)) = 0 -/ rfl
    have P (w u) (h : u<2) : pop (2*w+u) = u+pop w := by rw [pop, dv h, md h]; /-> ⊢ (if 2 * w + u = 0 then 0 else u + pop w) = u + pop w -/ grind
    induction n with
    --> ⊢ ∑ k ∈ range (2 ^ 0), z ^ pop k = (1 + z) ^ 0
    | zero => simp [Z]
    --> ih : ∑ k ∈ range (2 ^ n), z ^ pop k = (1 + z) ^ n
    --> ⊢ ∑ k ∈ range (2 ^ (n + 1)), z ^ pop k = (1 + z) ^ (n + 1)
    | succ n ih => rw [pow_succ', sMul, pow_succ, ← ih]; so [P,s2]; /-> ⊢ ∑ i ∈ range (2 ^ n), (z ^ (0 + pop i) + z ^ (1 + pop i)) = (∑ k ∈ range (2 ^ n), z ^ pop k) * (1 + z) -/ sring
  have B (n) (h : 0<n) (f : ℕ → ℂ) : ∫ d, f (randint d 0 n) ∂law = (∑ k<n, f k)/n := by
    have M (k) : MeasurableSet {d | randint d 0 n = k} := measurable_randint _ _ (.singleton k)
    trans ∫ d, ∑ k<n, Set.indicator {d | randint d 0 n = k} (fun _ => f k) d ∂law
    --> ⊢ … = ∫ (d : Draw), ∑ k ∈ range n, {d | randint d 0 n = k}.indicator (fun x => f k) d ∂law
    · simp [Set.indicator_apply,randint_lt _ _ h]
    --> ⊢ ∫ (d : Draw), ∑ k ∈ range n, {d | randint d 0 n = k}.indicator (fun x => f k) d ∂law = (∑ k ∈ range n, f k) / ↑n
    rw [integral_finset_sum _ fun k _ => (integrable_const _).indicator (M k), sum_div]; refine sC fun k hk => ?_
    --> k : ℕ;  hk : k < n
    --> ⊢ ∫ (a : Draw), {d | randint d 0 n = k}.indicator (fun x => f k) a ∂law = f k / ↑n
    rw [integral_indicator_const _ (M k), law_randint _ hk]; simp; /-> ⊢ (↑n)⁻¹ * f k = f k / ↑n -/ ring
  simp only [ones,← prod_pow_eq_pow_sum]
  --> ⊢ ∫ (d : Draw), ∏ i ∈ range 8, z ^ pop (randint (part d i) 0 65536) ∂law = ((1 + z) / 2) ^ 128
  rw [prodE (fun _ d => z^pop (randint d 0 65536)) (by fun_prop), B _ om! (z^pop ·), show range 65536 = range (2^16) from rfl, A, prod_const, card_range, show 128 = 16*8 from rfl, pow_mul, div_pow _ 2]; /-> ⊢ ((1 + z) ^ 16 / ↑65536) ^ 8 = ((1 + z) ^ 16 / 2 ^ 16) ^ 8 -/ norm_num
def gg (d : Draw) (c : ℕ) : ℝ := (ones (part d c)-64)/32
@[fun_prop] lemma m_gg (c) : Measurable (gg · c) := by unfold gg; /-> ⊢ Measurable fun x => (↑(ones (part x c)) - 64) / 32 -/ fun_prop
lemma cosE (u : Vec) : ∫ d, cos (∑ c<n, u c*gg d c) ∂law = ∏ c ∈ range n, cos (u c/64)^128 := by
  have A (u : ℝ) : ∫ d, Complex.exp (↑(u*((ones d-64)/32))*.I) ∂law = ↑(cos (u/64)^128) := by
    have (k : ℕ) : (↑(u*((k-64)/32))*.I : ℂ) = k*(u/64*.I+u/64*.I)+(128:ℕ)*-(u/64*.I) := by push_cast; /-> ⊢ ↑u * ((↑k - 64) / 32) * Complex.I = … + 128 * -(↑u / 64 * Complex.I) -/ ring
    simp only [this,Complex.exp_add,Complex.exp_nat_mul,integral_mul_const,genf,← mul_pow]; push_cast
    --> ⊢ ((1 + Complex.exp (↑u / 64 * Complex.I) * Complex.exp (↑u / 64 * Complex.I)) / 2 * Complex.exp (-(↑u / 64 * Complex.I))) ^ 128 = Complex.cos (↑u / 64) ^ 128
    rw [Complex.cos, neg_mul, Complex.exp_neg]; congr 1; /-> ⊢ … * (Complex.exp (↑u / 64 * Complex.I))⁻¹ = (Complex.exp (↑u / 64 * Complex.I) + (Complex.exp (↑u / 64 * Complex.I))⁻¹) / 2 -/ field
  have := prodE (n:=n) (fun c d => Complex.exp (↑(u c*((ones d-64)/32))*.I)) (by fun_prop)
  --> this : ∫ (d : Draw), ∏ i ∈ range n, Complex.exp (↑(u i * ((↑(ones (part d i)) - 64) / 32)) * Complex.I) ∂law = ∏ i ∈ range n, ∫ (d : Draw), Complex.exp (↑(u i * ((↑(ones d) - 64) / 32)) * Complex.I) ∂law
  simp only [A,← Complex.exp_sum,← sum_mul,← Complex.ofReal_sum,← Complex.ofReal_prod] at this
  --> this : ∫ (d : Draw), Complex.exp (↑(∑ i ∈ range n, u i * ((↑(ones (part d i)) - 64) / 32)) * Complex.I) ∂law = ↑(∏ i ∈ range n, cos (u i / 64) ^ 128)
  replace := congrArg RCLike.re this
  --> this : RCLike.re (∫ (d : Draw), … ∂law) = RCLike.re …
  rw [← integral_re (.of_bound (Measurable.aestronglyMeasurable (by fun_prop)) 1 (.of_forall fun _ => (Complex.norm_exp_ofReal_mul_I _).le))] at this
  --> this : ∫ (x : Draw), RCLike.re (Complex.exp (↑(∑ i ∈ range n, u i * ((↑(ones (part x i)) - 64) / 32)) * Complex.I)) ∂law = …
  simpa only [RCLike.re_to_complex,Complex.exp_ofReal_mul_I_re,Complex.ofReal_re,gg] using this
lemma cosB (u : Vec) : ∏ c ∈ range n, cos (u c/64)^128 ≤ exp (-(∑ c<n, u c^2)/64)+exp (-48/5)*exp (3/20*(∑ c<n, u c^2)/64) := by
  obtain h|h := le_total (∑ c<n, u c^2) 4096
  --> h : ∑ c ∈ range n, u c ^ 2 ≤ 4096
  · refine le_add_of_le_of_nonneg ?_ pos!
    --> ⊢ ∏ c ∈ range n, cos (u c / 64) ^ 128 ≤ rexp ((-∑ c ∈ range n, u c ^ 2) / 64)
    sout; rw [exp_sum]; refine prod_le_prod (fun _ _ => pos!) fun c hc => ?_
    --> c : ℕ;  hc : c ∈ range n  ⊢ cos (u c / 64) ^ 128 ≤ rexp (-u c ^ 2 / 64)
    have : (u c/64)^2 ≤ 1 := by linarith [single_le_sum (fun c _ => sq_nonneg (u c)) hc]
    rw [show -u c^2/64 = (256:ℕ)*(-(u c/64)^2/4) by push_cast; ring, exp_nat_mul, pow_mul _ 2 128]
    --> ⊢ cos (u c / 64) ^ 128 ≤ (rexp (-(u c / 64) ^ 2 / 4) ^ 2) ^ 128
    generalize u c/64 = x at this
    --> x : ℝ;  this : x ^ 2 ≤ 1  ⊢ cos x ^ 128 ≤ (rexp (-x ^ 2 / 4) ^ 2) ^ 128
    have h := (sq_le_one_iff_abs_le_one x).1 this
    --> h : |x| ≤ 1
    refine pow_le_pow_left₀ (cos_pos_of_le_one h).le ?_ _
    --> ⊢ cos x ≤ rexp (-x ^ 2 / 4) ^ 2
    refine le_trans ?_ (pow_le_pow_left₀ lin! (add_one_le_exp _) 2)
    --> ⊢ cos x ≤ (-x ^ 2 / 4 + 1) ^ 2
    have := (abs_le.1 (cos_bound h)).2; rw [Even.pow_abs (by decide)] at this; /-> this : cos x - (1 - x ^ 2 / 2) ≤ x ^ 4 * (5 / 96) -/ linarith [sq_nonneg (x^2)]
  --> h : 4096 ≤ ∑ c ∈ range n, u c ^ 2
  refine le_add_of_nonneg_of_le pos! ((prod_le_one (fun _ _ => pos!) fun _ _ => ?_).trans ?_)
  --> x✝ : x✝¹ ∈ range n  ⊢ cos (u x✝¹ / 64) ^ 128 ≤ 1
  · rw [pow_mul _ 2 64]; /-> ⊢ (cos (u x✝¹ / 64) ^ 2) ^ 64 ≤ 1 -/ exact pow_le_one₀ pos! (cos_sq_le_one _)
  --> ⊢ 1 ≤ rexp (-48 / 5) * rexp ((3 / 20 * ∑ c ∈ range n, u c ^ 2) / 64)
  rw [← exp_add]; /-> ⊢ 1 ≤ rexp (-48 / 5 + (3 / 20 * ∑ c ∈ range n, u c ^ 2) / 64) -/ exact one_le_exp lin!
lemma gauss (b c : ι → ℝ) (h : ∀ i, 0<b i) : ∫ z : ι → ℝ, exp (-∑ i, π*b i*z i^2)*cos (∑ i, c i*z i) = ∏ i, 1/√(b i)*exp (-c i^2/(4*(π*b i))) := by
  have H (i) : 0<(↑(π*b i):ℂ).re := mul_pos pi_pos (h i)
  have := congrArg RCLike.re (GaussianFourier.integral_cexp_neg_sum_mul_add H fun i => c i*.I)
  --> this : RCLike.re (∫ (v : ι → ℝ), Complex.exp (-∑ i, ↑(π * b i) * ↑(v i) ^ 2 + ∑ i, ↑(c i) * Complex.I * ↑(v i))) = RCLike.re (∏ i, (↑π / ↑(π * b i)) ^ (1 / 2) * Complex.exp ((↑(c i) * Complex.I) ^ 2 / (4 * ↑(π * b i))))
  rw [← integral_re (GaussianFourier.integrable_cexp_neg_sum_mul_add H _)] at this
  --> this : ∫ (x : ι → ℝ), RCLike.re (Complex.exp (-∑ i, ↑(π * b i) * ↑(x i) ^ 2 + ∑ i, ↑(c i) * Complex.I * ↑(x i))) = …
  convert this using 1
  --> ⊢ … = ∫ (x : ι → ℝ), RCLike.re (Complex.exp (-∑ i, ↑(π * b i) * ↑(x i) ^ 2 + ∑ i, ↑(c i) * Complex.I * ↑(x i)))
  · simp [Complex.exp_re,sq]
  --> ⊢ … = RCLike.re (∏ i, (↑π / ↑(π * b i)) ^ (1 / 2) * Complex.exp ((↑(c i) * Complex.I) ^ 2 / (4 * ↑(π * b i))))
  refine (Complex.ofReal_re _).symm.trans (congrArg Complex.re ?_)
  --> ⊢ ↑(∏ i, …) = ∏ i, …
  rw [Complex.ofReal_prod]; congr! with i
  --> i : ι;  a✝ : i ∈ univ  ⊢ ↑(1 / √(b i) * rexp (-c i ^ 2 / (4 * (π * b i)))) = …
  rw [one_div, ← sqrt_inv, sqrt_eq_rpow, Complex.ofReal_mul, Complex.ofReal_cpow (inv_pos.2 (h i)).le]; /-> ⊢ ↑(b i)⁻¹ ^ ↑(1 / 2) * ↑(rexp (-c i ^ 2 / (4 * (π * b i)))) = … -/ simp [mul_pow,div_mul_cancel_left₀]
lemma gauss2 (l : ι → ℝ) (h : ∀ i, 0 ≤ l i) (c) (hc : 0<1+c*∑ i, l i) :
    Integrable (fun z : ι → ℝ => exp (-∑ i, π*(1+c*l i)*z i^2)) ∧ ∫ z : ι → ℝ, exp (-∑ i, π*(1+c*l i)*z i^2) ≤ 1/√(1+c*∑ i, l i) := by
  have P (i) : 0<1+c*l i := by obtain _|_ := le_total c 0 <;> nlinarith [single_le_sum (fun i _ => h i) (mem_univ i), h i]
  have := gauss _ 0 P; simp [← sqrt_prod _ fun i _ => (P i).le] at this
  --> this : ∫ (z : ι → ℝ), rexp (-∑ i, π * (1 + c * l i) * z i ^ 2) = (√(∏ i, (1 + c * l i)))⁻¹
  have B (s : Finset ι) : 1+c*∑ i ∈ s, l i ≤ ∏ i ∈ s, (1+c*l i) := by
    induction s using cons_induction with
    --> ⊢ 1 + c * ∑ i ∈ ∅, l i ≤ ∏ i ∈ ∅, (1 + c * l i)
    | empty => simp
    --> a : ι;  h✝ : a ∉ s;  ih : 1 + c * ∑ i ∈ s, l i ≤ ∏ i ∈ s, (1 + c * l i)
    --> ⊢ 1 + c * ∑ i ∈ cons a s h✝, l i ≤ ∏ i ∈ cons a s h✝, (1 + c * l i)
    | cons a s _ ih => have := P a; grw [sum_cons, prod_cons, ← ih]; /-> this : 0 < 1 + c * l a  ⊢ 1 + c * (l a + ∑ x ∈ s, l x) ≤ (1 + c * l a) * (1 + c * ∑ i ∈ s, l i) -/ linarith [mul_nonneg (mul_nonneg (sq_nonneg c) (h a)) (s.sum_nonneg fun i _ => h i)]
  refine ⟨.of_integral_ne_zero ?_,by grw [this, one_div, ← B]⟩
  --> ⊢ ∫ (a : ι → ℝ), rexp (-∑ i, π * (1 + c * l i) * a i ^ 2) ≠ 0
  rw [this]; have := hc.trans_le (B _); /-> this : 0 < ∏ i, (1 + c * l i)  ⊢ (√(∏ i, (1 + c * l i)))⁻¹ ≠ 0 -/ positivity
lemma intE {α} [MeasurableSpace α] {μ : Measure α} [IsFiniteMeasure μ] {Q : α → ℝ} (m : Measurable Q := by fun_prop) (h : ∀ d, 0 ≤ Q d := by intro; positivity) :
    Integrable (fun d => exp (-Q d/2)) μ :=
  .of_bound (Measurable.aestronglyMeasurable (by fun_prop)) 1 (.of_forall fun d => by simp; /-> ⊢ -Q d / 2 ≤ 0 -/ linarith [h d])
lemma P0 (l : ι → ℝ) (v : ι → Vec) (h : ∀ i, 0 ≤ l i) (h5 : ∑ i, l i ≤ 5) (O : ∀ z : ι → ℝ, ∑ c<n, (∑ i, z i*v i c)^2 = ∑ i, z i^2) :
    ∫ d, exp (-(∑ i, 32*l i*(∑ c<n, v i c*gg d c)^2)/2) ∂law ≤ phi (∑ i, l i) := by
  obtain ⟨r,R⟩ : ∃ r : ι → ℝ, ∀ i, r i^2 = 64*π*l i := ⟨_,fun i => sq_sqrt (mul_nonneg pos! (h i))⟩
  obtain ⟨a1,a2⟩ := gauss2 l h 1 (by linarith [univ.sum_nonneg fun i _ => h i])
  --> a1 : Integrable (fun z => rexp (-∑ i, π * (1 + 1 * l i) * z i ^ 2)) ℙ
  --> a2 : ∫ (z : ι → ℝ), rexp (-∑ i, π * (1 + 1 * l i) * z i ^ 2) ≤ 1 / √(1 + 1 * ∑ i, l i)
  obtain ⟨b1,b2⟩ := gauss2 l h (-3/20) lin!
  --> b1 : Integrable (fun z => rexp (-∑ i, π * (1 + -3 / 20 * l i) * z i ^ 2)) ℙ
  --> b2 : ∫ (z : ι → ℝ), rexp (-∑ i, π * (1 + -3 / 20 * l i) * z i ^ 2) ≤ 1 / √(1 + -3 / 20 * ∑ i, l i)
  have I : Integrable (Function.uncurry fun d (z : ι → ℝ) => exp (-∑ i, π*(1+0*l i)*z i^2)*cos (∑ i, (r i*∑ c<n, v i c*gg d c)*z i)) (law.prod volume) :=
    ((gauss2 l h 0 lin!).1.comp_snd law).mul_bdd (Measurable.aestronglyMeasurable (by fun_prop)) (.of_forall fun _ => abs_cos_le_one _)
  refine le_trans (le_of_eq ?_) ((integral_integral_swap I).trans_le ((integral_mono I.integral_prod_right (a1.add (b1.const_mul (exp (-48/5)))) fun z => ?_).trans ?_))
  --> ⊢ … = ∫ (x : Draw), ∫ (y : ι → ℝ), rexp (-∑ i, π * (1 + 0 * l i) * y i ^ 2) * cos (∑ i, (r i * ∑ c ∈ range n, v i c * gg x c) * y i) ∂law
  · congr! 2; rw [gauss _ _ (by simp)]; simp [← exp_sum,mul_pow,R,← sum_neg_distrib,sum_div]; congr! 1; /-> x✝¹ : Draw;  x✝ : ι;  a✝ : x✝ ∈ univ  ⊢ -(32 * l x✝ * (∑ c ∈ range n, v x✝ c * gg x✝¹ c) ^ 2) / 2 = -(64 * π * l x✝ * (∑ c ∈ range n, v x✝ c * gg x✝¹ c) ^ 2) / (4 * π) -/ field
  --> z : ι → ℝ
  --> ⊢ ∫ (x : Draw), Function.uncurry (fun d z => rexp (-∑ i, π * (1 + 0 * l i) * z i ^ 2) * cos (∑ i, (r i * ∑ c ∈ range n, v i c * gg d c) * z i)) (x, z) ∂law ≤ ((fun z => rexp (-∑ i, π * (1 + 1 * l i) * z i ^ 2)) + fun x => rexp (-48 / 5) * rexp (-∑ i, π * (1 + -3 / 20 * l i) * x i ^ 2)) z
  · have this (d) : ∑ i, (r i*∑ c<n, v i c*gg d c)*z i = ∑ c<n, (∑ i, r i*z i*v i c)*gg d c := by sout; rw [sum_comm]; congr! 2; /-> a✝¹ : i✝ < n;  x✝ : ι;  a✝ : x✝ ∈ univ  ⊢ r x✝ * (v x✝ i✝ * gg d i✝) * z x✝ = r x✝ * z x✝ * v x✝ i✝ * gg d i✝ -/ ring
    simp only [Function.uncurry,this,integral_const_mul,cosE,Pi.add_apply]
    --> ⊢ rexp (-∑ x, π * (1 + 0 * l x) * z x ^ 2) * ∏ c ∈ range n, cos ((∑ i, r i * z i * v i c) / 64) ^ 128 ≤ … + rexp (-48 / 5) * rexp (-∑ i, π * (1 + -3 / 20 * l i) * z i ^ 2)
    grw [cosB, O, mul_add, mul_left_comm, ← exp_add, ← exp_add]; simp only [mul_pow,R]; sout; /-> ⊢ rexp (∑ x, (-(π * (1 + 0 * l x) * z x ^ 2) + -(64 * π * l x * z x ^ 2) / 64)) + rexp (-48 / 5) * rexp (∑ x, (-(π * (1 + 0 * l x) * z x ^ 2) + 3 / 20 * (64 * π * l x * z x ^ 2) / 64)) ≤ rexp (∑ x, -(π * (1 + 1 * l x) * z x ^ 2)) + rexp (-48 / 5) * rexp (∑ x, -(π * (1 + -3 / 20 * l x) * z x ^ 2)) -/ gcongr 3 <;> first | linarith | (gcongr 1; linarith)
  --> ⊢ ∫ (x : ι → ℝ), ((fun z => rexp (-∑ i, π * (1 + 1 * l i) * z i ^ 2)) + fun x => rexp (-48 / 5) * rexp (-∑ i, π * (1 + -3 / 20 * l i) * x i ^ 2)) x ≤ phi (∑ i, l i)
  grw [integral_add' a1 (b1.const_mul _), integral_const_mul, a2, b2, phi, min_eq_left h5, one_mul, ← le_sqrt_of_sq_le (x:=1/2) (y:=1+ -3/20*_) lin!]; /-> ⊢ 1 / √(1 + ∑ i, l i) + rexp (-48 / 5) * (1 / (1 / 2)) ≤ 1 / √(1 + ∑ i, l i) + 2 * rexp (-48 / 5) -/ linarith
lemma P1 (a : ι → Vec) {θ t : ℝ} (h0 : 0 ≤ θ) (ht : 0 ≤ t) (h : 32*t ≤ θ*∑ k, ∑ c<n, a k c^2) :
    ∫ d, exp (-(θ*∑ k, (∑ c<n, a k c*gg d c)^2)/2) ∂law ≤ phi t := by
  obtain ⟨η,⟨h1,h2⟩,e⟩ := intermediate_value_Icc h0 (f:=(·*∑ k, ∑ c<n, a k c^2)) (by fun_prop) (show 32*min t 5 ∈ _ from ⟨by simpa,by linarith [min_le_left t 5]⟩)
  --> η : ℝ;  e : (fun x => x * ∑ k, ∑ c ∈ range n, a k c ^ 2) η = 32 * min t 5;  h1 : 0 ≤ η;  h2 : η ≤ θ
  obtain ⟨l,v,O,H⟩ := spectral (fun i j : Fin n => η/32*∑ k, a k i*a k j) (by simp [mul_comm])
  --> l : Fin n → ℝ;  v : Matrix (Fin n) (Fin n) ℝ;  O : v * v.transpose = 1
  --> H : ∀ (y : Fin n → ℝ), ∑ i, ∑ j, y i * (η / 32 * ∑ k, a k ↑i * a k ↑j) * y j = ∑ k, l k * v.mulVec y k ^ 2
  replace H (y : Fin n → ℝ) : η*∑ k, (∑ c : Fin n, a k c*y c)^2 = 32*∑ k, l k*v.mulVec y k^2 := by
    rw [← H]; simp only [sq]; sout; rw [sum_comm_cycle]; congr! 1; rw [sum_comm]; congr! 2; /-> x✝² : Fin n;  a✝² : x✝² ∈ univ;  x✝¹ : Fin n;  a✝¹ : x✝¹ ∈ univ;  x✝ : ι;  a✝ : x✝ ∈ univ  ⊢ η * (a x✝ ↑x✝² * y x✝² * (a x✝ ↑x✝¹ * y x✝¹)) = 32 * (y x✝² * (η / 32 * (a x✝ ↑x✝² * a x✝ ↑x✝¹)) * y x✝¹) -/ ring
  have V (i) : v.mulVec (v i) = fun k => if k=i then 1 else 0 := funext fun k => congrFun₂ O k i
  have S : ∑ i, l i = min t 5 := by
    have N (k) : ∑ c, v k c^2 = 1 := by simpa [sq,Matrix.mul_apply] using congrFun₂ O k k
    have := Fintype.sum_congr _ _ fun c => H (Pi.single c 1)
    --> this : ∑ a_1, η * ∑ k, (∑ c, a k ↑c * Pi.single a_1 1 c) ^ 2 = ∑ a, 32 * ∑ k, l k * v.mulVec (Pi.single a 1) k ^ 2
    simp [Pi.single_apply,← mul_sum] at this; rw [sum_comm, eq_comm, sum_comm] at this
    --> this : 32 * ∑ y, ∑ x, l y * v y x ^ 2 = η * ∑ y, ∑ x, a y ↑x ^ 2
    simp only [← mul_sum,N,sum_range,mul_one] at this e; /-> this : 32 * ∑ x, l x = η * ∑ y, ∑ x, a y ↑x ^ 2;  e : η * ∑ x, ∑ i, a x ↑i ^ 2 = 32 * min t 5 -/ linarith
  have := P0 (n:=n) l (fun i c => if h : c<n then v i ⟨c,h⟩ else 0) (fun i => by simpa [V] using le_of_le_of_eq (a:=0) pos! (H (v i))) (by simp [S]) fun z => by
    --> z : Fin n → ℝ  ⊢ ∑ c ∈ range n, (∑ i, z i * if h : c < n then v i ⟨c, h⟩ else 0) ^ 2 = ∑ i, z i ^ 2
    have : Matrix.vecMul z v ⬝ᵥ v.transpose.mulVec z = z ⬝ᵥ z := by simp [Matrix.dotProduct_mulVec,O]
    simpa [sum_range,sq,Matrix.mulVec_transpose,Matrix.vecMul,dotProduct] using this
  --> this : ∫ (d : Draw), rexp ((-∑ i, 32 * l i * (∑ c ∈ range n, (if h : c < n then v i ⟨c, h⟩ else 0) * gg d c) ^ 2) / 2) ∂law ≤ phi (∑ i, l i)
  refine (integral_mono intE (intE (Q:=fun d => η*∑ k, (∑ c<n, a k c*gg d c)^2)) fun d => by gcongr).trans ?_
  --> ⊢ ∫ (x : Draw), rexp (-(η * ∑ k, (∑ c ∈ range n, a k c * gg x c) ^ 2) / 2) ∂law ≤ phi t
  simp only [sum_range,H]; /-> ⊢ ∫ (x : Draw), rexp (-(32 * ∑ k, l k * v.mulVec (fun c => gg x ↑c) k ^ 2) / 2) ∂law ≤ phi t -/ simpa [S,phi,sum_range,mul_sum,mul_assoc,Matrix.mulVec,dotProduct] using this
lemma powE {θ c : ℝ} {Q : Draw → ℝ} (h : ∫ d, exp (-(θ*Q d)/2) ∂law ≤ c) (m : Measurable Q) (b) : ∫ d, exp (-(θ*∑ i<b, Q (part d i))/2) ∂law ≤ c^b := by
  sout; simp only [exp_sum]; rw [prodE (fun _ d => exp (-(θ*Q d)/2)) (by fun_prop), prod_const, card_range]; /-> ⊢ (∫ (d : Draw), rexp (-(θ * Q d) / 2) ∂law) ^ b ≤ c ^ b -/ gcongr
lemma pair01 : MeasurePreserving (fun d => (part d 0,part d 1)) law (law.prod law) := …  -- left out, as it's much like another proof
def S2 (n b : ℕ) (A : ι → Mat) (p : Draw × Draw) := ∑ i<b, ∑ j<b, ∑ k, bil n n (A k) (gg (part p.1 i)) (gg (part p.2 j))^2
@[fun_prop] lemma m_S2 (A : ι → Mat) : Measurable (S2 n b A) := by unfold S2 bil; /-> ⊢ Measurable fun p => ∑ i ∈ range b, ∑ j ∈ range b, ∑ k, (∑ i_1 ∈ range n, ∑ j_1 ∈ range n, gg (part p.1 i) i_1 * A k i_1 j_1 * gg (part p.2 j) j_1) ^ 2 -/ fun_prop
def frob (n : ℕ) (A : ι → Mat) := (∑ k, ∑ c<n, ∑ e<n, A k c e^2)/1024
lemma P2 (C : okChance = 1) (hs : s<2) (A : ι → Mat) {θ : ℝ} (h : 0 ≤ θ) :
    ∫ d, exp (-(θ*S2 n (BS s) A (part d 0,part d 1))/2) ∂law ≤ |MW s 8|+∑ k<8, |MW s k| *phi (|MX s k| *(θ*frob n A))^BS s := by
  have I : Integrable (fun p => exp (-(θ*S2 n (BS s) A p)/2)) (law.prod law) := intE (h:=fun _ => by unfold S2; /-> x✝ : Draw × Draw  ⊢ 0 ≤ θ * ∑ i ∈ range (BS s), ∑ j ∈ range (BS s), ∑ k, bil n n (A k) (gg (part x✝.1 i)) (gg (part x✝.2 j)) ^ 2 -/ positivity)
  rw [← integral_map (f:=fun p => exp (-(θ*S2 n (BS s) A p)/2)) pair01.1.aemeasurable (pair01.2 ▸ I.1), pair01.2, integral_prod_symm _ I]
  --> ⊢ ∫ (y : Draw), ∫ (x : Draw), rexp (-(θ * S2 n (BS s) A (x, y)) / 2) ∂law ∂law ≤ …
  let Y (d) := ∑ j<BS s, ∑ k : ι × Fin n, (∑ e<n, A k.1 k.2 e*gg (part d j) e)^2
  have J (k) (_ : k ∈ range 8) : Integrable (fun d => |MW s k| *exp (-(|MX s k| *(θ/32)*Y d)/2)) law := .const_mul intE _
  have K := integrable_finset_sum _ J
  --> K : Integrable (fun a => ∑ i ∈ range 8, |MW s i| * rexp (-(|MX s i| * (θ / 32) * Y a) / 2)) law
  refine (integral_mono I.integral_prod_right ((integrable_const |MW s 8|).add K) fun e => ?_).trans ?_
  --> e : Draw
  --> ⊢ ∫ (x : Draw), rexp (-(θ * S2 n (BS s) A (x, e)) / 2) ∂law ≤ ((fun x => |MW s 8|) + fun a => ∑ i ∈ range 8, |MW s i| * rexp (-(|MX s i| * (θ / 32) * Y a) / 2)) e
  · obtain ⟨i,h1,h2,h3⟩ : ∃ i : ℕ, i<5001 ∧ i ≤ 1000*(θ/32)*Y e ∧ (i<5000 → 1000*(θ/32)*Y e< i+1) :=
      ⟨min ⌊1000*(θ/32)*Y e⌋₊ 5000,om!,(Nat.le_floor_iff pos!).1 om!,fun _ => by rw [min_eq_left om!]; /-> x✝ : min ⌊1000 * (θ / 32) * Y e⌋₊ 5000 < 5000  ⊢ 1000 * (θ / 32) * Y e < ↑⌊1000 * (θ / 32) * Y e⌋₊ + 1 -/ apply Nat.lt_floor_add_one⟩
    refine le_trans (le_of_eq ?_) ((powE (P1 (n:=n) (fun (k : Fin (BS s) × ι) c => ∑ f<n, A k.2 c f*gg (part e k.1) f) h pos! ?_) (by fun_prop) _).trans (((ok C).2.1 s hs i h1).trans (add_le_add le_rfl ?_)))
    --> ⊢ … = ∫ (d : Draw), rexp (-(θ * ∑ i ∈ range (BS s), ∑ k, (∑ c ∈ range n, (∑ f ∈ range n, A k.2 c f * gg (part e ↑k.1) f) * gg (part d i) c) ^ 2) / 2) ∂law
    · unfold S2 bil; congr! 7; rw [Fintype.sum_prod_type, sum_range]; congr! 3; /-> a✝² : i✝ < BS s;  x✝¹ : Fin (BS s);  a✝¹ : x✝¹ ∈ univ;  x✝ : ι;  a✝ : x✝ ∈ univ  ⊢ ∑ i ∈ range n, ∑ j ∈ range n, gg (part (x✝², e).1 i✝) i * A x✝ i j * gg (part (x✝², e).2 ↑x✝¹) j = ∑ c ∈ range n, (∑ f ∈ range n, A (x✝¹, x✝).2 c f * gg (part e ↑(x✝¹, x✝).1) f) * gg (part x✝² i✝) c -/ sring
    --> ⊢ 32 * (↑i / 1000) ≤ θ * ∑ k, ∑ c ∈ range n, (∑ f ∈ range n, A k.2 c f * gg (part e ↑k.1) f) ^ 2
    · trans θ*Y e
      --> ⊢ 32 * (↑i / 1000) ≤ θ * Y e
      · linarith
      --> ⊢ θ * Y e ≤ θ * ∑ k, ∑ c ∈ range n, (∑ f ∈ range n, A k.2 c f * gg (part e ↑k.1) f) ^ 2
      simp only [Y,Fintype.sum_prod_type,sum_range]; /-> ⊢ θ * ∑ i, ∑ x, ∑ x_1, (∑ x_2, A x ↑x_1 ↑x_2 * gg (part e ↑i) ↑x_2) ^ 2 ≤ θ * ∑ i, ∑ x, ∑ x_1, (∑ x_2, A x ↑x_1 ↑x_2 * gg (part e ↑i) ↑x_2) ^ 2 -/ rfl
    --> ⊢ (if i < 5000 then major s (↑(i + 1) / 1000) else 0) ≤ (fun a => …) e
    split_ifs with k
    --> k : i < 5000
    --> ⊢ major s (↑(i + 1) / 1000) ≤ (fun a => ∑ i ∈ range 8, |MW s i| * rexp (-(|MX s i| * (θ / 32) * Y a) / 2)) e
    · refine sL fun _ _ => ?_; rw [mul_assoc]; gcongr; push_cast; /-> x✝ : x✝¹ < 8  ⊢ θ / 32 * Y e ≤ (↑i + 1) / 1000 -/ linarith [h3 k]
    --> k : ¬i < 5000  ⊢ 0 ≤ (fun a => ∑ i ∈ range 8, |MW s i| * rexp (-(|MX s i| * (θ / 32) * Y a) / 2)) e
    positivity
  --> ⊢ ∫ (x : Draw), ((fun x => |MW s 8|) + fun a => ∑ i ∈ range 8, |MW s i| * rexp (-(|MX s i| * (θ / 32) * Y a) / 2)) x ∂law ≤ …
  rw [integral_add' (integrable_const _) K, integral_finset_sum _ J]; simp only [integral_const_mul]; gcongr; /-> ⊢ ∫ (a : Draw), |MW s 8| ∂law ≤ |MW s 8| -/ simp
  --> i : ℕ;  a✝ : i < 8
  --> ⊢ ∫ (a : Draw), rexp (-(|MX s i| * (θ / 32) * Y a) / 2) ∂law ≤ phi (|MX s i| * (θ * frob n A)) ^ BS s
  refine powE (P1 (fun k : ι × Fin n => A k.1 k.2) pos! (by unfold frob; positivity) ?_) (by fun_prop) _
  --> ⊢ 32 * (|MX s i| * (θ * frob n A)) ≤ |MX s i| * (θ / 32) * ∑ k, ∑ c ∈ range n, A k.1 (↑k.2) c ^ 2
  simp only [frob,Fintype.sum_prod_type,sum_range]; /-> ⊢ 32 * (|MX s i| * (θ * ((∑ x, ∑ i, ∑ i_1, A x ↑i ↑i_1 ^ 2) / 1024))) ≤ |MX s i| * (θ / 32) * ∑ x, ∑ i, ∑ i_1, A x ↑i ↑i_1 ^ 2 -/ linarith
def S3 (n s : ℕ) (A : ι → Mat) (d : Draw) := ∑ k<32*NB s/BS s, S2 n (BS s) A (part (part d k) 0,part (part d k) 1)
lemma P3 (C : okChance = 1) (hs : s<2) {A : ι → Mat} (h : 0<frob n A) {t v} (H : THR s/frob n A ≤ v) : law.real {d | S3 n s A d<THR s} ≤ tail s t v := by
  have P := powE (P2 (n:=n) (θ:=|t|/frob n A) C hs A pos!) (by fun_prop) (32*NB s/BS s)
  --> P : ∫ (d : Draw), rexp (-(|t| / frob n A * ∑ i ∈ range (32 * NB s / BS s), S2 n (BS s) A (part (part d i) 0, part (part d i) 1)) / 2) ∂law ≤ (|MW s 8| + ∑ k ∈ range 8, |MW s k| * phi (|MX s k| * (|t| / frob n A * frob n A)) ^ BS s) ^ (32 * NB s / BS s)
  rw [div_mul_cancel₀ _ h.ne'] at P
  --> P : … ≤ (|MW s 8| + ∑ k ∈ range 8, |MW s k| * phi (|MX s k| * |t|) ^ BS s) ^ (32 * NB s / BS s)
  replace P := (mul_meas_ge_le_integral_of_nonneg (.of_forall fun _ => (exp_pos _).le) (intE (h:=fun _ => by unfold S2; positivity)) (exp (-(|t| *v/2)))).trans P
  --> P : rexp (-(|t| * v / 2)) * law.real {x | rexp (-(|t| * v / 2)) ≤ rexp (-(|t| / frob n A * ∑ i ∈ range (32 * NB s / BS s), S2 n (BS s) A (part (part x i) 0, part (part x i) 1)) / 2)} ≤ …
  rw [tail, ← inv_mul_le_iff₀ pos!, ← exp_neg]; refine le_trans (mul_le_mul_of_nonneg_left (measureReal_mono fun d hd => exp_le_exp.2 ?_) pos!) P
  --> d : Draw;  hd : d ∈ {d | S3 n s A d < THR s}
  --> ⊢ -(|t| * v / 2) ≤ -(|t| / frob n A * ∑ i ∈ range (32 * NB s / BS s), S2 n (BS s) A (part (part d i) 0, part (part d i) 1)) / 2
  rw [← S3]; grw [← H, ← hd.out.le]; apply le_of_eq; /-> ⊢ -(|t| * (S3 n s A d / frob n A) / 2) = -(|t| / frob n A * S3 n s A d) / 2 -/ ring
lemma P4 (C : okChance = 1) {n : ℕ → ℕ} {A : ℕ → ι → Mat} {E : Set Draw} (h : 1/1000000000<law.real E) (H : ∀ d ∈ E, ∀ s<2, S3 (n s) s (A s) (part d s)<THR s) :
    frob (n 0) (A 0)*frob (n 1) (A 1) ≤ THR 0*THR 1/VV := by
  obtain ⟨d,hd⟩ := nonempty_of_measureReal_ne_zero (h.trans' (c:=0) pos!).ne'
  --> d : Draw;  hd : d ∈ E
  have T (s hs) : 0<THR s := (H d hd s hs).trans_le' (by unfold S3 S2; /-> s : ℕ;  hs : s < 2  ⊢ 0 ≤ ∑ k ∈ range (32 * NB s / BS s), ∑ i ∈ range (BS s), ∑ j ∈ range (BS s), ∑ k_1, bil (n s) (n s) (A s k_1) (gg (part (part (part (part d s) k) 0, part (part (part d s) k) 1).1 i)) (gg (part (part (part (part d s) k) 0, part (part (part d s) k) 1).2 j)) ^ 2 -/ positivity)
  have F (s) : 0 ≤ frob (n s) (A s) := by unfold frob; /-> ⊢ 0 ≤ (∑ k, ∑ c ∈ range (n s), ∑ e ∈ range (n s), A s k c e ^ 2) / 1024 -/ positivity
  obtain ⟨V,-,G⟩ := ok C; have := T 0 om!; have := T 1 om!
  --> V : 0 < VV
  --> G : ∀ i < 1001, ((if i = 1000 then 1 else tail 0 (TH 0 i) (ga i)) * if i = 0 then 1 else tail 1 (TH 1 i) (VV / ga (i - 1))) ≤ 1 / 1000000000
  --> this✝ : 0 < THR 0;  this : 0 < THR 1
  by_contra! k
  --> k : THR 0 * THR 1 / VV < frob (n 0) (A 0) * frob (n 1) (A 1)  ⊢ False
  obtain ⟨a,b⟩ := (mul_pos_iff.1 (k.trans' pos!)).resolve_right (·.1.not_ge (F 0))
  --> a : 0 < frob (n 0) (A 0);  b : 0 < frob (n 1) (A 1)
  refine h.not_ge ((measureReal_mono (s₂:=_ ⁻¹' ({d | S3 (n 0) 0 (A 0) d<THR 0} ×ˢ {d | S3 (n 1) 1 (A 1) d<THR 1})) ?_).trans ((pair01.measureReal_preimage ?_).trans_le ?_))
  --> ⊢ E ⊆ (fun d => (part d 0, part d 1)) ⁻¹' {d | S3 (n 0) 0 (A 0) d < THR 0} ×ˢ {d | S3 (n 1) 1 (A 1) d < THR 1}
  · exact fun d hd => ⟨H d hd 0 om!,H d hd 1 om!⟩
  --> ⊢ NullMeasurableSet ({d | S3 (n 0) 0 (A 0) d < THR 0} ×ˢ {d | S3 (n 1) 1 (A 1) d < THR 1}) (law.prod law)
  · refine (MeasurableSet.prod ?_ ?_).nullMeasurableSet <;> exact measurableSet_lt (by unfold S3; fun_prop) measurable_const
  --> ⊢ (law.prod law).real ({d | S3 (n 0) 0 (A 0) d < THR 0} ×ˢ {d | S3 (n 1) 1 (A 1) d < THR 1}) ≤ 1 / 1000000000
  obtain ⟨i,h1,h2⟩ := Nat.findX (p:=fun i => i=1000 ∨ THR 0/frob (n 0) (A 0) ≤ ga i) ⟨_,.inl rfl⟩
  --> i : ℕ;  h1 : i = 1000 ∨ THR 0 / frob (n 0) (A 0) ≤ ga i
  --> h2 : ∀ m < i, ¬(m = 1000 ∨ THR 0 / frob (n 0) (A 0) ≤ ga m)
  rw [measureReal_prod_prod]; refine (mul_le_mul ?x ?_ pos! (le_trans pos! ?x)).trans (G i (by_contra fun _ => h2 1000 om! (.inl rfl))) <;> split_ifs with z
  --> z : i = 1000  ⊢ law.real {d | S3 (n 0) 0 (A 0) d < THR 0} ≤ 1
  any_goals exact measureReal_le_one
  --> z : ¬i = 1000  ⊢ law.real {d | S3 (n 0) 0 (A 0) d < THR 0} ≤ tail 0 (TH 0 i) (ga i)
  · exact P3 C om! a (h1.resolve_left z)
  --> z : ¬i = 0  ⊢ law.real {d | S3 (n 1) 1 (A 1) d < THR 1} ≤ tail 1 (TH 1 i) (VV / ga (i - 1))
  refine P3 C om! b ?_
  --> ⊢ THR 1 / frob (n 1) (A 1) ≤ VV / ga (i - 1)
  have : 0<ga (i-1) := exp_pos _
  grw [le_of_not_ge (h2 (i-1) om! ∘ .inr)]; field_simp at k ⊢; /-> k : THR 0 * THR 1 < VV * frob (n 0) (A 0) * frob (n 1) (A 1)  ⊢ THR 0 * THR 1 ≤ VV * frob (n 0) (A 0) * frob (n 1) (A 1) -/ linarith

end Numerics
end
end

section -- S.Tree

noncomputable section
namespace Numerics
set_option maxHeartbeats 400000
open Finset Gen
variable {T U : ℕ → ℕ} {s t p q x i j k l n a b c g u w z r : ℕ} {d : Chance.Draw}
def Mu (s x p a w t : ℕ) := if x=0 ∧ t<2 then lam s (p+64*t)*Cs s a (p+64*t) w else if x=5 ∧ t/2=1 then Of s a (p+2*t) w else 0
def W0 (s x p a u g : ℕ) := if x<6 then Wf s (p%2) a u g else if g<2 then Wf s g a u 0 else 0
def xi (s x p a u k : ℕ) (y : Mat) := if k<32*mP x then ∑ t<4, Mu s x p a (2*k+u) t*y 3 t else 0
def tr (s x p a i : ℕ) (y : Mat) : ℝ := if 7 ≤ x ∨ x=6 ∧ a=3 then y (min a 2) i else
  BB s x (fun u k => ∑ g<4, W0 s x p a u g*tr s (x+1) (p/2) g k y+xi s x p a u k y) i
termination_by 7-x
def IsL (s : ℕ) (φ : Mat → ℝ) := ∃ c, ∀ y, φ y = pr s c y
lemma IsL.zero : IsL s fun _ => 0 := ⟨0,by simp [pr]⟩
lemma IsL.add {f g} : IsL s f → IsL s g → IsL s fun y => f y+g y
  | ⟨a,h⟩,⟨b,k⟩ => ⟨a+b,by simp [h,k,pr,add_mul,sum_add_distrib]⟩
lemma IsL.mul {f c} : IsL s f → IsL s fun y => c*f y
  | ⟨a,h⟩ => ⟨c • a,by simp [h,pr,mul_assoc,mul_sum]⟩
lemma IsL.sum {f : ℕ → _} (h : ∀ i<n, IsL s (f i)) : IsL s fun y => ∑ i<n, f i y := by
  induction n with
  --> h : ∀ i < 0, IsL s (f i)  ⊢ IsL s fun y => ∑ i ∈ range 0, f i y
  | zero => exact .zero
  --> ih : (∀ i < n, IsL s (f i)) → IsL s fun y => ∑ i ∈ range n, f i y;  h : ∀ i < n + 1, IsL s (f i)
  --> ⊢ IsL s fun y => ∑ i ∈ range (n + 1), f i y
  | succ n ih => simp only [sum_range_succ]; /-> ⊢ IsL s fun y => ∑ i ∈ range n, f i y + f n y -/ exact (ih fun i _ => h i om!).add (h n om!)
lemma IsL.at (hg : g<4) (hi : i<χ s 7) : IsL s fun y => y g i := ⟨fun a b => dl g a*dl i b,by simp [pr,dl,hg,hi]⟩
def yy (T : ℕ → ℕ) (s : ℕ) (v : Vec) (g i : ℕ) := ∑ c<4*χ s 7, LM T s c g i*v c
structure Batch (T U : ℕ → ℕ) (d : Chance.Draw) (s b : ℕ) : Prop extends Mach (3+s) U where
  lt : s<2
  ok : okBatch T U d s b = 1
lemma Batch.side (B : Batch T U d s b) (h : z=s ∨ z=s+2) : okSide2 U d b z = 1 := by
  obtain ⟨-,a,b,-⟩ := Numerics.ok B.ok; obtain rfl|rfl := h; /-> B : Batch T U d z b✝;  a : okSide2 U d b✝ z = 1;  b : okSide2 U d b✝ (z + 2) = 1  ⊢ okSide2 U d b✝ z = 1 -/ exacts [a,b]
variable [S : Static]
lemma ch_pos (h : x<7) : idn (x+1) ≤ ch s (x+1) := have := NS_gt; (ok (idok s om!)).1
lemma ch7 (s) : 1 ≤ ch s 7 := ch_pos (x:=6) om!
lemma wv0 (h : r<32) : wv (0+r/32) = 1 := by simp [Nat.div_eq_of_lt h,wv,(ok S.h).1]
lemma tree (h : z<4) : okTree z = 1 ∧ okErr z = 1 := (ok S.h).2.2.2.2.2.2.1 z h
lemma trL (hs : s<2) (hx : x ≤ 7) (hi : i<χ s x) : IsL s (tr s x p a i ·) := by
  induction hx using Nat.decreasingInduction generalizing p a i with
  --> hi : i < 32 * ch s 7  ⊢ IsL s fun x => tr s 7 p a i x
  | self => unfold tr; so []; /-> ⊢ IsL s fun x => x (min a 2) i -/ exact .at om! hi
  | of_succ x hx ih =>
    --> hx : x < 7;  ih : ∀ {p i a : ℕ}, i < 32 * ch s (x + 1) → IsL s fun x_1 => tr s (x + 1) p a i x_1
    unfold tr; split_ifs
    --> h✝ : 7 ≤ x ∨ x = 6 ∧ a = 3  ⊢ IsL s fun x => x (min a 2) i
    · exact .at om! (by rwa [← ch67 hs, ← show x=6 from om!])
    --> h✝ : ¬(7 ≤ x ∨ x = 6 ∧ a = 3)
    --> ⊢ IsL s fun x_1 => BB s x (fun u k => ∑ g ∈ range 4, W0 s x p a u g * tr s (x + 1) (p / 2) g k x_1 + xi s x p a u k x_1) i
    refine .sum fun u _ => .sum fun k hk => .mul (.add (.sum fun g _ => .mul (ih hk)) ?_)
    --> u : ℕ;  x✝ : u < 2;  k : ℕ;  hk : k < 32 * ch s (x + 1)  ⊢ IsL s (xi s x p a u k)
    have := ch7 s; unfold xi; split_ifs; /-> this : 1 ≤ ch s 7;  h✝ : k < 32 * mP x  ⊢ IsL s fun y => ∑ t ∈ range 4, Mu s x p a (2 * k + u) t * y 3 t -/ exacts [.sum fun t _ => .mul (.at om! om!),.zero]
lemma yy3 {v} (h : t<4) : yy T s v 3 t = rt s t*v (4*t+3) := by
  have := ch7 s; rw [yy, sOne (4*t+3) om! fun _ _ _ => by so [LM,zero_mul]]; /-> this : 1 ≤ ch s 7  ⊢ LM T s (4 * t + 3) 3 t * v (4 * t + 3) = rt s t * v (4 * t + 3) -/ so [LM]
lemma seed (B : Batch T U d s b) (hz : z=s ∨ z=s+2) (hr : r<32) (hg : g<3) (hi : i<χ s 7) : OutT U (RJ z g) i r = yy T s (gv d z (32*b+r)) g i := by
  have := B.lt
  --> this : s < 2
  have H := ok ((ok (tree (z:=z) om!).1).1 g hg); have G := (ok (B.side hz)).2
  --> H : okJob (3 + z % 2) (RJ z g) (ch z 7) 1 (ch z 7) = 1 ∧ RJ z g % 16 = 0 ∧ ns (RJ z g) = nk g ∧ ∀ k < nk g, jB (RJ z g) k = LO (2 + z % 2) g (gk g k) ∧ jA (RJ z g) k = GO z (gk g k)
  --> G : ∀ g < 4, ∀ i < 32, ∀ c < if g < 3 then 32 * ch z 7 else 32, OpT U (GO z g) i c = gv d z (32 * b + i) (4 * c + g)
  rw [ch_mod (w:=s) om!] at H G; rw [show z%2=s from om!] at H
  --> H : okJob (3 + s) (RJ z g) (ch s 7) 1 (ch s 7) = 1 ∧ RJ z g % 16 = 0 ∧ ns (RJ z g) = nk g ∧ ∀ k < nk g, jB (RJ z g) k = LO (2 + s) g (gk g k) ∧ jA (RJ z g) k = GO z (gk g k)
  --> G : ∀ g < 4, ∀ i < 32, ∀ c < if g < 3 then 32 * ch s 7 else 32, …
  obtain ⟨h1,h2,h3,h4⟩ := H
  --> h1 : okJob (3 + s) (RJ z g) (ch s 7) 1 (ch s 7) = 1;  h2 : RJ z g % 16 = 0;  h3 : ns (RJ z g) = nk g
  --> h4 : ∀ k < nk g, jB (RJ z g) k = LO (2 + s) g (gk g k) ∧ jA (RJ z g) k = GO z (gk g k)
  have C (k hk c) := copy_ok (a:=0) (i:=i) (j:=c) ((ok B.ok).2.2.2.2 g hg k hk) om!
  --> C : ∀ k < nk g, ∀ (c : ℕ), OpT U (LO (2 + s) g (gk g k) + 0) i c = OpT T (LO s g (gk g k) + 0) i c
  replace G (g c) (hg : g<3) (hc : c<χ s 7) := G g om! r hr c (by rwa [if_pos hg])
  --> G : ∀ (g c : ℕ), g < 3 → c < 32 * ch s 7 → OpT U (GO z g) r c = gv d z (32 * b + r) (4 * c + g)
  simp only [add_zero] at C
  --> C : ∀ k < nk g, ∀ (c : ℕ), OpT U (LO (2 + s) g (gk g k)) i c = OpT T (LO s g (gk g k)) i c
  rw [B.job h1 hi hr (need0 om!), h3, yy, sMul 4, sum_comm]; refine sC fun c hc => ?_
  --> c : ℕ;  hc : c < 32 * ch s 7
  --> ⊢ ∑ x ∈ range (nk g), OpT U (jB (RJ z g) x) i c * OpT U (jA (RJ z g) x) r c = ∑ j ∈ range 4, LM T s (4 * c + j) g i * gv d z (32 * b + r) (4 * c + j)
  so [h4,C,LM,dv,md]; /-> ⊢ ∑ i_1 ∈ range (nk g), OpT T (LO s g (gk g i_1)) i c * OpT U (GO z (gk g i_1)) r c = ∑ i_1 ∈ range 4, (if i_1 = g ∨ g = 2 ∧ i_1 < 3 then OpT T (LO s g i_1) i c else 0) * gv d z (32 * b + r) (4 * c + i_1) -/ interval_cases g <;> simp [nk,gk,s3,s4,G,hc]
lemma xiU (B : Batch T U d s b) (hz : z=s ∨ z=s+2) (hr : r<32) (h : okIn z x p a u = 1) :
    LinT U (xL z x p a u) r k = sc z x p a*xi s x p a u k (yy T s (gv d z (32*b+r))) := by
  have := B.lt; have e : z%2=s := om!
  --> this : s < 2
  by_cases m : mP x = 0
  --> m : mP x = 0
  · simp [xL,xi,m]
  --> m : ¬mP x = 0
  rw [xL, if_neg m, LinF, xi]
  --> ⊢ OutT U (XJ z x p a u) k r = sc z x p a * if k < 32 * mP x then ∑ t ∈ range 4, Mu s x p a (2 * k + u) t * yy T s (gv d z (32 * b + r)) 3 t else 0
  replace h := ok ((ok h).2.1.resolve_left m); rw [e] at h
  --> h : (XJ z x p a u = 0 ∨ okJob (3 + s) (XJ z x p a u) (mP x) 1 1 = 1 ∧ XJ z x p a u % 128 = 16 ∧ jI (XJ z x p a u) ≤ mP x ∧ (jB (XJ z x p a u) 0 - MO s 1) / 4 < NM s ∧ jB (XJ z x p a u) 0 = MO s 1 + 4 * ((jB (XJ z x p a u) 0 - MO s 1) / 4) ∧ jA (XJ z x p a u) 0 = GO z 3) ∧ ∀ j < 32 * mP x, ∀ t < 32, (if XJ z x p a u = 0 then 0 else OpY (MO s 0 + 4 * ((jB (XJ z x p a u) 0 - MO s 1) / 4)) j t) = Mt z x p a (2 * j + u) t
  generalize XJ .. = o at h ⊢; generalize (jB o 0-_)/4 = n at h
  --> o n : ℕ
  --> h : (o = 0 ∨ okJob (3 + s) o (mP x) 1 1 = 1 ∧ o % 128 = 16 ∧ jI o ≤ mP x ∧ n < NM s ∧ jB o 0 = MO s 1 + 4 * n ∧ jA o 0 = GO z 3) ∧ ∀ j < 32 * mP x, ∀ t < 32, (if o = 0 then 0 else OpY (MO s 0 + 4 * n) j t) = Mt z x p a (2 * j + u) t
  --> ⊢ OutT U o k r = …
  obtain ⟨h1,h2⟩ := h
  --> h1 : o = 0 ∨ okJob (3 + s) o (mP x) 1 1 = 1 ∧ o % 128 = 16 ∧ jI o ≤ mP x ∧ n < NM s ∧ jB o 0 = MO s 1 + 4 * n ∧ jA o 0 = GO z 3
  --> h2 : ∀ j < 32 * mP x, ∀ t < 32, (if o = 0 then 0 else OpY (MO s 0 + 4 * n) j t) = Mt z x p a (2 * j + u) t
  split_ifs with hk; swap
  --> hk : ¬k < 32 * mP x  ⊢ OutT U o k r = sc z x p a * 0
  · obtain rfl|⟨-,-,h,-⟩ := h1; simp; /-> h : jI o ≤ mP x -/ rw [Out_out om!, mul_zero]
  --> hk : k < 32 * mP x
  --> ⊢ OutT U o k r = sc z x p a * ∑ t ∈ range 4, Mu s x p a (2 * k + u) t * yy T s (gv d z (32 * b + r)) 3 t
  trans ∑ t<32, Mt z x p a (2*k+u) t*gv d z (32*b+r) (4*t+3)
  --> ⊢ OutT U o k r = ∑ t ∈ range 32, Mt z x p a (2 * k + u) t * gv d z (32 * b + r) (4 * t + 3)
  · so [← h2]; obtain rfl|⟨h,h1,-,h3,h4,h5⟩ := h1; /-> h2 : ∀ j < 32 * mP x, ∀ t < 32, (if 0 = 0 then 0 else OpY (MO s 0 + 4 * n) j t) = Mt z x p a (2 * j + u) t  ⊢ OutT U 0 k r = ∑ i ∈ range 32, (if 0 = 0 then 0 else OpY (MO s 0 + 4 * n) k i) * gv d z (32 * b + r) (4 * i + 3) -/ simp
    --> h : okJob (3 + s) o (mP x) 1 1 = 1;  h1 : o % 128 = 16;  h3 : n < NM s;  h4 : jB o 0 = MO s 1 + 4 * n
    --> h5 : jA o 0 = GO z 3
    --> ⊢ OutT U o k r = ∑ i ∈ range 32, (if o = 0 then 0 else OpY (MO s 0 + 4 * n) k i) * gv d z (32 * b + r) (4 * i + 3)
    rw [B.job h hk hr (need0 om!), show ns o = 1 by unfold ns; omega, sum_range_one, h4, h5]
    --> ⊢ ∑ k_1 ∈ range (32 * 1), OpT U (MO s 1 + 4 * n) k k_1 * OpT U (GO z 3) r k_1 = …
    refine sC fun t ht => ?_
    --> t : ℕ;  ht : t < 32 * 1
    --> ⊢ OpT U (MO s 1 + 4 * n) k t * OpT U (GO z 3) r t = (if o = 0 then 0 else OpY (MO s 0 + 4 * n) k t) * gv d z (32 * b + r) (4 * t + 3)
    have : mP x ≤ 4 := by unfold mP; /-> ⊢ (if x = 0 then 4 else if x = 5 then 1 else 0) ≤ 4 -/ split_ifs <;> omega
    rw [if_neg om!, copyY (ok B.ok).2.2.2.1 om!, (ok (B.side hz)).2 3 om! r hr t ht]
  --> ⊢ ∑ t ∈ range 32, Mt z x p a (2 * k + u) t * gv d z (32 * b + r) (4 * t + 3) = …
  rw [sCut 4 om! fun _ _ _ => by so [Mt,zero_mul], mul_sum]; refine sC fun t ht => ?_
  --> t : ℕ;  ht : t < 4  ⊢ … = sc z x p a * (Mu s x p a (2 * k + u) t * yy T s (gv d z (32 * b + r)) 3 t)
  rw [yy3 ht, Mt, Mu, e]; split_ifs <;> ring
def cvz (z x i : ℕ) := if 2 ≤ z ∧ x=0 then CV (z%2) i else 1
omit S in
lemma wr_add {c e : ℝ} (h0 : 0 ≤ c) (h : RW (32*b+k) ≤ RW n) (H : wv a+c*wv (b+k/32) ≤ e) : wv a+c*wr b k ≤ e*RW n := by
  have := wv_pos (b+k/32); grw [← H, wr, h]; /-> this : 0 < wv (b + k / 32)  ⊢ wv a + c * (wv (b + k / 32) * ↑(RW n)) ≤ (wv a + c * wv (b + k / 32)) * ↑(RW n) -/ nlinarith only [RW_ge n, wv_pos a]
def eW (z p a i : ℕ) := eZ z p a (i/32)*RW (32*TO z 0+i)
lemma trU (B : Batch T U d s b) (hz : z=s ∨ z=s+2) (hr : r<32) (hx : x ≤ 7) (hp : p<2^(6-x)) (ha : a<4) (hi : i<χ s x) :
    |OutT U (yJ z x p a) i r-sc z x p a*cvz z x i*tr s x p a i (yy T s (gv d z (32*b+r)))| ≤ wr (TO z x) i := by
  have hs := B.lt; have e : z%2=s := om!
  --> hs : s < 2
  have E : ch z = ch s := ch_mod om!
  have Z {x p a i} (h : x=7 ∨ x=6 ∧ a=3) (hi : i<χ s 7) : |OutT U (yJ z x p a) i r-sc z x p a*cvz z x i*tr s x p a i (yy T s (gv d z (32*b+r)))| ≤ wr (TO z x) i := by
    rw [tr]; so [yJ,sc,cvz,seed B]; /-> ⊢ |yy T s (gv d z (32 * b + r)) (min a 2) i - 1 * 1 * yy T s (gv d z (32 * b + r)) (min a 2) i| ≤ wr (TO z x) i -/ simp [wr_pos,le_of_lt]
  induction hx using Nat.decreasingInduction generalizing p a i with
  --> hp : p < 2 ^ (6 - 7);  hi : i < 32 * ch s 7
  --> ⊢ |OutT U (yJ z 7 p a) i r - sc z 7 p a * cvz z 7 i * tr s 7 p a i (yy T s (gv d z (32 * b + r)))| ≤ wr (TO z 7) i
  | self => exact Z om! hi
  | of_succ x hx ih =>
    --> hx : x < 7
    --> ih : ∀ {p i a : ℕ}, p < 2 ^ (6 - (x + 1)) → a < 4 → i < 32 * ch s (x + 1) → |OutT U (yJ z (x + 1) p a) i r - sc z (x + 1) p a * cvz z (x + 1) i * tr s (x + 1) p a i (yy T s (gv d z (32 * b + r)))| ≤ wr (TO z (x + 1)) i
    by_cases h : x=6 ∧ a=3
    --> h : x = 6 ∧ a = 3
    · exact Z om! (by rwa [← ch67 hs, ← h.1])
    --> h : ¬(x = 6 ∧ a = 3)
    obtain ⟨h1,hw,h2⟩ := ok ((ok (tree (z:=z) om!).1).2.1 x hx)
    --> h1 : link (tB z x) (ch z x) (ch z (x + 1)) (TI z x) (TO z x) = 1
    --> hw : ∀ k < 32 * ch z (x + 1), RW (32 * TO z (x + 1) + k) ≤ RW (32 * TI z x + k)
    --> h2 : ∀ p < 2 ^ (6 - x), ∀ a < 4, okNode z x p a = 1
    obtain ⟨h2,h3,h4⟩ := (ok (h2 p hp a ha)).resolve_left h
    --> h2 : yJ z x p a % 16 = 0
    --> h3 : okHalf (3 + z % 2) (yJ z x p a) (TB z x) (ch z x) 1 (ch z (x + 1)) 0 (TR z x) (TO z x) = 1
    --> h4 : ∀ u < 2, okIn z x p a u = 1
    rw [e] at h3; have X (u hu k) := xiU (k:=k) B hz hr (h4 u hu)
    --> h3 : okHalf (3 + s) (yJ z x p a) (TB z x) (ch z x) 1 (ch z (x + 1)) 0 (TR z x) (TO z x) = 1
    --> X : ∀ u < 2, ∀ (k : ℕ), LinT U (xL z x p a u) r k = sc z x p a * xi s x p a u k (yy T s (gv d z (32 * b + r)))
    generalize yy T s _ = y at X ih ⊢
    --> y : ℕ → ℕ → ℝ;  X : ∀ u < 2, ∀ (k : ℕ), LinT U (xL z x p a u) r k = sc z x p a * xi s x p a u k y
    --> ih : ∀ {p i a : ℕ}, p < 2 ^ (6 - (x + 1)) → a < 4 → i < 32 * ch s (x + 1) → |OutT U (yJ z (x + 1) p a) i r - sc z (x + 1) p a * cvz z (x + 1) i * tr s (x + 1) p a i y| ≤ wr (TO z (x + 1)) i
    --> ⊢ |OutT U (yJ z x p a) i r - sc z x p a * cvz z x i * tr s x p a i y| ≤ wr (TO z x) i
    refine le_trans (le_of_eq (congrArg abs (congrArg _ ?_))) ((B.half h3 ((ok (B.side hz)).1 x hx) h1 (E ▸ hi) hr (need0 om!)
      (fun u k => sc z x p a*(∑ g<4, W0 s x p a u g*tr s (x+1) (p/2) g k y+xi s x p a u k y)) (wv0 hr).le fun u hu k hk => ?_).trans_eq (one_mul _))
    --> ⊢ … = ∑ u ∈ range 2, ∑ k ∈ range (32 * ch z (x + 1)), OpY (tB z x + u * ch z x) i k * (sc z x p a * (∑ g ∈ range 4, W0 s x p a u g * tr s (x + 1) (p / 2) g k y + xi s x p a u k y))
    · have (u k) (hu : u<2) (hk : k<χ s (x+1)) : OpY (tB z x+u*ch s x) i k = cvz z x i*Bm s x u i k := by
        rw [tB,cvz,e]; split_ifs with h
        --> h : 2 ≤ z ∧ x = 0  ⊢ OpY (CB s + u * ch s x) i k = CV s i * Bm s x u i k
        · obtain ⟨-,rfl⟩ := h; exact (ok (ok (sketch hs)).2.1).2 u hu i hi k hk
        --> h : ¬(2 ≤ z ∧ x = 0)  ⊢ OpY (SB s x + u * ch s x) i k = 1 * Bm s x u i k
        rw [Bm, Nat.mod_eq_of_lt hs, one_mul]
      rw [tr, if_neg om!, E, BB, mul_sum]; refine sC fun u hu => ?_
      --> u : ℕ;  hu : u < 2
      --> ⊢ sc z x p a * cvz z x i * ∑ k ∈ range (32 * ch s (x + 1)), Bm s x u i k * … = ∑ k ∈ range (32 * ch s (x + 1)), OpY (tB z x + u * ch s x) i k * (sc z x p a * (∑ g ∈ range 4, W0 s x p a u g * tr s (x + 1) (p / 2) g k y + xi s x p a u k y))
      rw [mul_sum]; so [this]; /-> ⊢ ∑ i_1 ∈ range (32 * ch s (x + 1)), sc z x p a * cvz z x i * (Bm s x u i i_1 * (∑ g ∈ range 4, W0 s x p a u g * tr s (x + 1) (p / 2) g i_1 y + xi s x p a u i_1 y)) = ∑ i_1 ∈ range (32 * ch s (x + 1)), cvz z x i * Bm s x u i i_1 * (sc z x p a * (∑ g ∈ range 4, W0 s x p a u g * tr s (x + 1) (p / 2) g i_1 y + xi s x p a u i_1 y)) -/ sperm
    --> u : ℕ;  hu : u < 2;  k : ℕ;  hk : k < 32 * ch z (x + 1)
    --> ⊢ wv (0 + r / 32) * wv (TR z x + k / 32) + |LinT U (inL (yJ z x p a) u) r k - sc z x p a * (∑ g ∈ range 4, W0 s x p a u g * tr s (x + 1) (p / 2) g k y + xi s x p a u k y)| ≤ 1 * wr (TI z x) k
    obtain ⟨f,-,g⟩ := ok (h4 u hu)
    --> f : okFeed z x p a u = 1
    --> g : ∀ K < ch z (x + 1), wv (TR z x + K) + (∑ g ∈ range 4, |Wt z x p a u g|) * wv (TO z (x + 1) + K) ≤ wv (TI z x + K)
    rw [wv0 hr, one_mul, one_mul]; refine le_trans (add_le_add le_rfl ?_) (wr_add (sP fun _ _ => abs_nonneg _) (hw k hk) (g _ om!))
    --> ⊢ … ≤ (∑ i ∈ range 4, |Wt z x p a u i|) * wr (TO z (x + 1)) k
    rw [sum_mul]; refine le_trans (le_of_eq (congrArg _ ?_)) (sD fun g hg => nearM _ (ih (p:=p/2) (by clear * - hp hx; interval_cases x <;> omega) hg (E ▸ hk)))
    --> ⊢ … = ∑ i ∈ range 4, Wt z x p a u i * OutT U (yJ z (x + 1) (p / 2) i) k r - ∑ i ∈ range 4, Wt z x p a u i * (sc z (x + 1) (p / 2) i * cvz z (x + 1) k * tr s (x + 1) (p / 2) i k y)
    have W (g) (t : ℝ) : Wt z x p a u g*(sc z (x+1) (p/2) g*cvz z (x+1) k*t) = sc z x p a*W0 s x p a u g*t := by
      have : 0< sc z (x+1) (p/2) g := by unfold sc; /-> ⊢ 0 < if x + 1 = 7 ∨ x + 1 = 6 ∧ g = 3 then 1 else 2 ^ SC z (x + 1) (p / 2) g / 256 -/ positivity
      rw [cvz, if_neg om!, Wt, e, W0]; /-> ⊢ (sc z x p a / sc z (x + 1) (p / 2) g * if x < 6 then Wf s (p % 2) a u g else if g < 2 then Wf s g a u 0 else 0) * (sc z (x + 1) (p / 2) g * 1 * t) = (sc z x p a * if x < 6 then Wf s (p % 2) a u g else if g < 2 then Wf s g a u 0 else 0) * t -/ field_simp
    replace f := same_ok U (ok f) r k
    --> f : ∑ a_1 ∈ range 6, (if a_1 = 5 then 1 else if a_1 = 4 then -1 else -Wt z x p a u a_1) * LinT U (if a_1 = 5 then inL (yJ z x p a) u else if a_1 = 4 then xL z x p a u else 16 * yJ z (x + 1) (p / 2) a_1 + 3) r k = 0
    simp [sum_range_succ,LinF,X u hu] at f; simp only [W,s4]; /-> f : -(Wt z x p a u 0 * OutT U (yJ z (x + 1) (p / 2) 0) k r) + -(Wt z x p a u 1 * OutT U (yJ z (x + 1) (p / 2) 1) k r) + -(Wt z x p a u 2 * OutT U (yJ z (x + 1) (p / 2) 2) k r) + -(Wt z x p a u 3 * OutT U (yJ z (x + 1) (p / 2) 3) k r) + -(sc z x p a * xi s x p a u k y) + LinT U (inL (yJ z x p a) u) r k = 0  ⊢ (long) -/ linarith only [f]
lemma leaf (B : Batch T U d s b) (hz : z=s ∨ z=s+2) (hr : r<32) (hp : p<64) (ha : a<4) (hi : i<χ s 0) :
    |OpT U (ZO z p a) r i-fc z p a*(sc z 0 p a*cvz z 0 i*tr s 0 p a i (yy T s (gv d z (32*b+r))))| ≤ eW z p a i := by
  have := B.lt
  --> this : s < 2
  obtain ⟨h1,h2,h3⟩ := ok ((ok (tree (z:=z) om!).1).2.2 p hp a ha)
  --> h1 : okOp (3 + z % 2) (ZO z p a) 1 (ch z 0) 0 (TR z 7) = 1;  h2 : ln (oL (ZO z p a)) = 1
  --> h3 : lq (oL (ZO z p a)) 0 = 4 * yJ z 0 p a + 1
  rw [show z%2=s from om!, ch_mod (w:=s) om!] at h1
  --> h1 : okOp (3 + s) (ZO z p a) 1 (ch s 0) 0 (TR z 7) = 1
  have H := B.op h1 hr hi
  --> H : |OpT U (ZO z p a) r i - LinT U (oL (ZO z p a)) r i| ≤ wv (0 + r / 32) * wv (TR z 7 + i / 32)
  rw [LinT, h2, sum_range_one, h3, SrcT, if_pos om!, dv om!, wv0 hr, one_mul] at H
  --> H : |OpT U (ZO z p a) r i - lc (oL (ZO z p a)) 0 * OutT U (yJ z 0 p a) i r| ≤ wv (TR z 7 + i / 32)
  exact (nearT H (nearM _ (trU B hz hr om! hp ha hi))).trans (wr_add pos! le_rfl (add_comm ..).le)
def RR (s : ℕ) (y v : Mat) (p q : ℕ) := ∑ a<4, ∑ i<χ s 0, g3 a/3*CV s i*tr s 0 p a i y*tr s 0 q (bar a) i v+lam s p*lam s q*src s p q*y 3 0*v 3 0
omit S in
lemma bar_lt (h : a<4) : bar a<4 ∧ bar (bar a) = a := by revert a; /-> ⊢ ∀ {a : ℕ}, a < 4 → bar a < 4 ∧ bar (bar a) = a -/ decide
lemma sbar (f : Vec) : ∑ a<4, f (bar a) = ∑ a<4, f a := by simp [s4,bar]; /-> ⊢ f 3 + f 1 + f 2 + f 0 = f 0 + f 1 + f 2 + f 3 -/ ring
lemma centre (B : Batch T U d s b) (hi : i<32) (hj : j<32) (e : i/BS s = j/BS s) (hp : p<64) (hq : q<64) :
    |rv U d s b i j p q-3*SS s*RR s (yy T s (gv d s (32*b+i))) (yy T s (gv d (s+2) (32*b+j))) p q| ≤ ev U s i j p q := by
  have hs := B.lt
  --> hs : s < 2
  obtain ⟨h1,h2,h3,h4⟩ := ok ((ok (ok (sketch hs)).2.1).1 p hp q hq)
  --> h1 : okJob (3 + s) (CJ s p q) 1 1 (ch s 0) = 1;  h2 : CJ s p q % 16 = BS s + 1
  --> h3 : ns (CJ s p q) = 4
  --> h4 : ∀ a < 4, jB (CJ s p q) a = ZO s p a ∧ jA (CJ s p q) a = ZO (s + 2) q (bar a) ∧ fc s p a * sc s 0 p a * (fc (s + 2) q (bar a) * sc (s + 2) 0 q (bar a)) = SS s * g3 a
  have h0 : BS s ≠ 0 := fun h => by simpa [h] using (ok (sketch hs)).2.2.2.2.1
  have P (z p a k) : 0<eZ z p a k := by unfold eZ wv; simp only [chop_eq]; /-> ⊢ 0 < |fc z p a| * Real.exp (-(↑(WE (TO z 0 + k)) / 32)) + Real.exp (-(↑(WE (TR z 7 + k)) / 32)) -/ positivity
  let E (z w i p a k) := (|OpT U (ZO z p a) i k|+eW z p a k)*eW w 63 (3*(bar a/3)) k
  have Z {z p a k} (hz : z=s ∨ z=s+2) (hp ha) (hk : k<χ s 0) := ok (tree (z:=z) om!).2 p hp a ha (k/32) (by rw [ch_mod (w:=s) om!]; /-> hp✝ : p✝ < 64;  h1 : okJob (3 + s) (CJ s p✝ q) 1 1 (ch s 0) = 1;  h2 : CJ s p✝ q % 16 = BS s + 1;  h3 : ns (CJ s p✝ q) = 4;  h4 : ∀ a < 4, jB (CJ s p✝ q) a = ZO s p✝ a ∧ jA (CJ s p✝ q) a = ZO (s + 2) q (bar a) ∧ fc s p✝ a * sc s 0 p✝ a * … = SS s * g3 a;  z a k : ℕ;  hz : z = s ∨ z = s + 2;  ha : a < 4;  hk : k < 32 * ch s 0  ⊢ k / 32 < ch s 0 -/ omega)
  --> Z : ∀ {z p a k : ℕ}, z = s ∨ z = s + 2 → p < 64 → a < 4 → k < 32 * ch s 0 → eZ z p a (k / 32) ≤ EF z p * eZ z 63 (3 * (a / 3)) (k / 32)
  have Y {z p a k} (hz : z=s ∨ z=s+2) (hp : p<64) (ha : a<4) (hk : k<χ s 0) : eW z p a k ≤ EF z p*eW z 63 (3*(a/3)) k := by unfold eW; /-> ⊢ eZ z p a (k / 32) * ↑(RW (32 * TO z 0 + k)) ≤ EF z p * (eZ z 63 (3 * (a / 3)) (k / 32) * ↑(RW (32 * TO z 0 + k))) -/ grw [@Z z p a k hz hp ha hk, mul_assoc]
  trans ∑ a<4, ∑ k<χ s 0, (E s (s+2) i p a k*EF (s+2) q+E (s+2) s j q (bar a) k*EF s p)
  --> ⊢ … ≤ ∑ a ∈ range 4, ∑ k ∈ range (32 * ch s 0), (E s (s + 2) i p a k * EF (s + 2) q + E (s + 2) s j q (bar a) k * EF s p)
  · have M {a b c d e f : ℝ} (h : |a-c| ≤ e) (k : |b-d| ≤ f) {g l} (he : e ≤ g) (hf : f ≤ l) : |a*b-c*d| ≤ (|a|+e)*l+(|b|+f)*g := by
      have := (abs_nonneg _).trans h; have := (abs_nonneg _).trans k
      --> this✝ : 0 ≤ e;  this : 0 ≤ f
      grw [← he, ← hf, show a*b-c*d = (a-(a-c))*(b-d)+b*(a-c) by ring, abs_add_le, abs_mul, abs_mul, abs_sub a, h, k]; /-> ⊢ (|a| + e) * f + |b| * e ≤ (|a| + e) * f + (|b| + f) * e -/ nlinarith
    refine le_trans (le_of_eq (congrArg _ ?_)) ((sD fun a ha => sD fun k hk => M (leaf B (.inl rfl) hi hp ha hk) (leaf B (.inr rfl) hj hq (bar_lt ha).1 hk)
      (Y (.inl rfl) hp ha hk) (Y (.inr rfl) hq (bar_lt ha).1 hk)).trans_eq ?_)
    --> ⊢ … = ∑ i_1 ∈ range 4, ∑ i_2 ∈ range (32 * ch s 0), OpT U (ZO s p i_1) i i_2 * OpT U (ZO (s + 2) q (bar i_1)) j i_2 - ∑ i_1 ∈ range 4, ∑ i_2 ∈ range (32 * ch s 0), fc s p i_1 * (sc s 0 p i_1 * cvz s 0 i_2 * tr s 0 p i_1 i_2 (yy T s (gv d s (32 * b + i)))) * (fc (s + 2) q (bar i_1) * (sc (s + 2) 0 q (bar i_1) * cvz (s + 2) 0 i_2 * tr s 0 q (bar i_1) i_2 (yy T s (gv d (s + 2) (32 * b + j)))))
    · rw [rv, RR, mul_add, add_sub_add_comm, ← add_zero (Finset.sum .. - _)]; refine congrArg₂ _ (congrArg₂ _ ?_ ?_) ?_
      --> ⊢ OutT U (CJ s p q) i j = …
      · rw [B.job h1 hi hj (by simp [need,h2,h0,e]), h3]; /-> ⊢ ∑ s_1 ∈ range 4, ∑ k ∈ range (32 * ch s 0), OpT U (jB (CJ s p q) s_1) i k * OpT U (jA (CJ s p q) s_1) j k = … -/ so [fun a h => (h4 a h).1, fun a h => (h4 a h).2.1]
      --> ⊢ 3 * SS s * ∑ a ∈ range 4, ∑ i_1 ∈ range (32 * ch s 0), g3 a / 3 * CV s i_1 * tr s 0 p a i_1 (yy T s (gv d s (32 * b + i))) * tr s 0 q (bar a) i_1 … = …
      · sout; refine sC fun a ha => sC fun k _ => ?_
        --> a : ℕ;  ha : a < 4;  k : ℕ;  x✝ : k < 32 * ch s 0
        --> ⊢ 3 * SS s * (g3 a / 3 * CV s k * tr s 0 p a k (yy T s (gv d s (32 * b + i))) * tr s 0 q (bar a) k …) = fc s p a * (sc s 0 p a * cvz s 0 k * tr s 0 p a k (yy T s (gv d s (32 * b + i)))) * (fc (s + 2) q (bar a) * (sc (s + 2) 0 q (bar a) * cvz (s + 2) 0 k * tr s 0 q (bar a) k …))
        rw [cvz, cvz, if_neg om!, if_pos om!, show (s+2)%2=s from om!]
        --> ⊢ … = fc s p a * (sc s 0 p a * 1 * …) * (fc (s + 2) q (bar a) * (sc (s + 2) 0 q (bar a) * CV s k * …))
        generalize tr .. = x; generalize tr .. = y; /-> x y : ℝ  ⊢ 3 * SS s * (g3 a / 3 * CV s k * x * y) = fc s p a * (sc s 0 p a * 1 * x) * (fc (s + 2) q (bar a) * (sc (s + 2) 0 q (bar a) * CV s k * y)) -/ lcomb -x*y*CV s k*(h4 a ha).2.2
      --> ⊢ (if p < 2 ∧ q < 2 then 3 * SS s * rt s 0 ^ 2 * lam s p * lam s q * src s p q * gv d s (32 * b + i) 3 * gv d (s + 2) (32 * b + j) 3 else 0) - 3 * SS s * (lam s p * lam s q * src s p q * yy T s (gv d s (32 * b + i)) 3 0 * yy T s (gv d (s + 2) (32 * b + j)) 3 0) = 0
      rw [yy3 om!, yy3 om!]; split_ifs; ring; so [src]; /-> h✝ : ¬(p < 2 ∧ q < 2)  ⊢ 0 - 3 * SS s * (lam s p * lam s q * 0 * (rt s 0 * gv d s (32 * b + i) (4 * 0 + 3)) * (rt s 0 * gv d (s + 2) (32 * b + j) (4 * 0 + 3))) = 0 -/ ring
    --> ⊢ ∑ i_1 ∈ range 4, ∑ i_2 ∈ range (32 * ch s 0), ((|OpT U (ZO s p i_1) i i_2| + eW s p i_1 i_2) * (EF (s + 2) q * eW (s + 2) 63 (3 * (bar i_1 / 3)) i_2) + (|OpT U (ZO (s + 2) q (bar i_1)) j i_2| + eW (s + 2) q (bar i_1) i_2) * (EF s p * eW s 63 (3 * (i_1 / 3)) i_2)) = …
    refine sC fun a h => ?_; simp only [E,(bar_lt h).2]; /-> a : ℕ;  h : a < 4  ⊢ (long) -/ sperm
  --> ⊢ ∑ a ∈ range 4, ∑ k ∈ range (32 * ch s 0), (E s (s + 2) i p a k * EF (s + 2) q + E (s + 2) s j q (bar a) k * EF s p) ≤ ev U s i j p q
  simp only [sum_add_distrib]; rw [sbar fun a => ∑ k<χ s 0, E (s+2) s j q a k*EF s p]
  --> ⊢ ∑ x ∈ range 4, ∑ x_1 ∈ range (32 * ch s 0), E s (s + 2) i p x x_1 * EF (s + 2) q + ∑ a ∈ range 4, ∑ k ∈ range (32 * ch s 0), E (s + 2) s j q a k * EF s p ≤ ev U s i j p q
  have L (z w i p q) (hw : w=s ∨ w=s+2) (hq : q<64) : ∑ a<4, ∑ k<χ s 0, E z w i p a k*EF w q ≤ (∑ a<4, ∑ k<ch s 0, (l1T U (ZO z p a) i k (TO w 0)+R2 z w k*eZ z p a k)*eZ w 63 (3*(bar a/3)) k)*EF w q := by
    simp only [sum_mul,sMul]; refine sL fun a ha => sL fun k hk => ?_
    --> a : ℕ;  ha : a < 4;  k : ℕ;  hk : k < ch s 0
    --> ⊢ ∑ j ∈ range 32, E z w i p a (32 * k + j) * EF w q ≤ … * EF w q
    have := (pos_iff_pos_of_mul_pos ((P ..).trans_le (Z (k:=0) hw hq ha om!))).2 (P ..)
    --> this : 0 < EF w q
    have := P w 63 (3*(bar a/3)) k
    --> this : 0 < eZ w 63 (3 * (bar a / 3)) k
    grw [← l1_ok]; so [E,eW,dv,R2]; push_cast; apply le_of_eq; sring
  exact add_le_add (L _ _ _ _ _ om! hq) (L _ _ _ _ _ om! hp)
variable [Len]
def CU (s a i w : ℕ) := ap (bx 0) (Cs s a) (UU s 0 i) w
lemma CU_eq (hs : s<2) (h : 4 ≤ w) : CU s a i w = OU s a s 0 i w := by so [CU,OU,ap,Cs_eq]
lemma ap_low (hx : x<7) {A : Mat} (n) (hn : n ≤ 32*idn (x+1)) (h : ∀ v, 2*n ≤ v → A w v = 0) :
    ap (bx x) A (UU s x i) w = BB s x (fun u k => if k<n then A w (2*k+u) else 0) i := by
  have := NS_gt; have := bx_ge (x:=x) om!; have := ch_pos (s:=s) hx
  --> this✝¹ : 11 < NS;  this✝ : 4096 ≤ bx x;  this : idn (x + 1) ≤ ch s (x + 1)
  have : idn (x+1) ≤ 4 := by unfold idn; /-> ⊢ (if x + 1 = 1 then 4 else if x + 1 = 2 then 2 else 1) ≤ 4 -/ grind
  rw [ap, sCut (2*n) om! fun v _ k => by rw [h v k, zero_mul], sMul]
  --> ⊢ ∑ i_1 ∈ range n, ∑ j ∈ range 2, A w (2 * i_1 + j) * UU s x i (2 * i_1 + j) = …
  so [BB,mul_ite,mul_zero,sIte,UU_low,dv,md]; /-> ⊢ ∑ i_1 ∈ range n, ∑ i_2 ∈ range 2, A w (2 * i_1 + i_2) * Bm s x i_2 i i_1 = ∑ i_1 ∈ range 2, ∑ i_2 ∈ range n, Bm s x i_1 i i_2 * A w (2 * i_2 + i_1) -/ sperm
lemma Cs_supp (hs : s<2) (k) (h : w<2^k ∧ 2*2^k ≤ u ∧ 4 ≤ u) : Cs s a w u = 0 := by
  so [Cs_eq,Of,Om,Hm_supp k,dl0]; /-> ⊢ (if s = 0 then if a = 0 then 0 else if a = 1 then 0 * dl (u % 2) 0 else if a = 2 then 0 * dl (u % 2) 0 else 0 / 32 else if a = 0 then 0 else if a = 1 then 0 * dl (w % 2) 0 else if a = 2 then 0 * dl (w % 2) 0 else 0 / 32) = 0 -/ simp
lemma trF (hs : s<2) (hx : x ≤ 6) (hp : p<2^(6-x)) (ha : a<4) : tr s x p a i (FF s t) =
    if x=0 then lam s (p+64*t)*CU s a i (p+64*t) else if t<2 ∨ x=6 ∧ t<4 then 0 else OU s a s x i (p+2^(6-x)*t) := by
  have := NS_gt
  --> this : 11 < NS
  induction hx using Nat.decreasingInduction generalizing p a i with
  | self =>
    --> hp : p < 2 ^ (6 - 6)
    --> ⊢ tr s 6 p a i (FF s t) = if 6 = 0 then … else if t < 2 ∨ 6 = 6 ∧ t < 4 then 0 else OU s a s 6 i (p + 2 ^ (6 - 6) * t)
    rw [tr, show p+2^(6-6)*t = t from om!]
    --> ⊢ (if 7 ≤ 6 ∨ 6 = 6 ∧ a = 3 then FF s t (min a 2) i else BB s 6 (fun u k => ∑ g ∈ range 4, W0 s 6 p a u g * tr s (6 + 1) (p / 2) g k (FF s t) + xi s 6 p a u k (FF s t)) i) = if 6 = 0 then … else if t < 2 ∨ 6 = 6 ∧ t < 4 then 0 else OU s a s 6 i t
    by_cases h : t<4
    --> h : t < 4
    · unfold tr; so [FF]; /-> ⊢ (if 7 ≤ 6 ∨ a = 3 then 0 else BB s 6 (fun u k => ∑ i ∈ range 4, W0 s 6 p a u i * 0 + xi s 6 p a u k (FF s t)) i) = 0 -/ simp [BB,xi,mP,h]
    --> h : ¬t < 4
    by_cases k : a=3
    --> k : a = 3
    · rw [if_pos om!, if_neg om!, if_neg om!]; /-> ⊢ FF s t (min a 2) i = OU s a s 6 i t -/ simp [k,FF,h]
    --> k : ¬a = 3
    rw [if_neg om!, if_neg om!, if_neg om!]; obtain ⟨t,p,hp,rfl⟩ := dm 2 t
    --> hp✝ : p✝ < 2 ^ (6 - 6);  hp : p < 2;  h : ¬2 * t + p < 4
    --> ⊢ BB s 6 (fun u k => ∑ g ∈ range 4, W0 s 6 p✝ a u g * tr s (6 + 1) (p✝ / 2) g k (FF s (2 * t + p)) + xi s 6 p✝ a u k (FF s (2 * t + p))) i = OU s a s 6 i (2 * t + p)
    rw [OU_step om! hp om!]; congr; ext u k; unfold tr
    --> u k : ℕ
    --> ⊢ (∑ i ∈ range 4, W0 s 6 p✝ a u i * if 7 ≤ 6 + 1 ∨ 6 + 1 = 6 ∧ i = 3 then FF s (2 * t + p) (min i 2) k else BB s (6 + 1) (fun u k => ∑ g ∈ range 4, W0 s (6 + 1) (p✝ / 2) i u g * tr s (6 + 1 + 1) (p✝ / 2 / 2) g k (FF s (2 * t + p)) + xi s (6 + 1) (p✝ / 2) i u k (FF s (2 * t + p))) k) + xi s 6 p✝ a u k (FF s (2 * t + p)) = ∑ g ∈ range 4, Wf s p a u g * OU s g s (6 + 1) k t
    have (g) (h : 0<g) : Wf s p a u g = 0 := by so [Wf,Wm,dl0]; /-> ⊢ (if s = 0 then 0 * Om a p u else 0 * Om a u p) = 0 -/ simp
    interval_cases p <;> so [s4,this,FF,W0,dv] <;> simp [xi,mP]
  | of_succ x hx ih =>
    --> hx : x < 6
    --> ih : ∀ {p i a : ℕ}, p < 2 ^ (6 - (x + 1)) → a < 4 → tr s (x + 1) p a i (FF s t) = if x + 1 = 0 then lam s (p + 64 * t) * CU s a i (p + 64 * t) else if t < 2 ∨ x + 1 = 6 ∧ t < 4 then 0 else OU s a s (x + 1) i (p + 2 ^ (6 - (x + 1)) * t)
    replace ih (a i) := @ih (p/2) a i (by clear ih; /-> ha : a✝ < 4  ⊢ p / 2 < 2 ^ (6 - (x + 1)) -/ interval_cases x <;> omega)
    --> ih : ∀ (a i : ℕ), i < 4 → tr s (x + 1) (p / 2) i a (FF s t) = if x + 1 = 0 then lam s (p / 2 + 64 * t) * CU s i a (p / 2 + 64 * t) else if t < 2 ∨ x + 1 = 6 ∧ t < 4 then 0 else OU s i s (x + 1) a (p / 2 + 2 ^ (6 - (x + 1)) * t)
    have X (u k) : xi s x p a u k (FF s t) = if k<32*mP x then Mu s x p a (2*k+u) t else 0 := by
      by_cases h : t<4 <;> simp [xi,FF,h,dl]; so [Mu]; /-> h : ¬t < 4  ⊢ k < 32 * mP x → True -/ simp
    rw [tr, if_neg om!]; so [X,ih]
    --> ⊢ BB s x (fun u k => (∑ i ∈ range 4, W0 s x p a u i * if t < 2 ∨ x + 1 = 6 ∧ t < 4 then 0 else OU s i s (x + 1) k (p / 2 + 2 ^ (6 - (x + 1)) * t)) + if k < 32 * mP x then Mu s x p a (2 * k + u) t else 0) i = …
    obtain ⟨rfl,h⟩|⟨rfl,h⟩|h|h : x=0 ∧ t<2 ∨ x=5 ∧ t/2=1 ∨ 0<x ∧ t<2 ∨ 2 ≤ t ∧ (x=5 → 4 ≤ t) := om!
    --> ⊢ BB s 0 (fun u k => (∑ i ∈ range 4, W0 s 0 p a u i * if t < 2 ∨ 0 + 1 = 6 ∧ t < 4 then 0 else OU s i s (0 + 1) k (p / 2 + 2 ^ (6 - (0 + 1)) * t)) + if k < 32 * mP 0 then Mu s 0 p a (2 * k + u) t else 0) i = if 0 = 0 then … else if t < 2 ∨ 0 = 6 ∧ t < 4 then 0 else OU s a s 0 i (p + 2 ^ (6 - 0) * t)
    · rw [CU, ap_low om! 128 le_rfl fun v _ => Cs_supp hs 7 om!]; /-> ⊢ … = if 0 = 0 then lam s (p + 64 * t) * BB s 0 (fun u k => if k < 128 then Cs s a (p + 64 * t) (2 * k + u) else 0) i else … -/ simp [h,Mu,mP,BB,mul_sum,mul_left_comm]
    --> ⊢ BB s 5 (fun u k => (∑ i ∈ range 4, W0 s 5 p a u i * if t < 2 ∨ 5 + 1 = 6 ∧ t < 4 then 0 else OU s i s (5 + 1) k (p / 2 + 2 ^ (6 - (5 + 1)) * t)) + if k < 32 * mP 5 then Mu s 5 p a (2 * k + u) t else 0) i = if 5 = 0 then … else if t < 2 ∨ 5 = 6 ∧ t < 4 then 0 else OU s a s 5 i (p + 2 ^ (6 - 5) * t)
    · rw [OU, ap_low om! 32 le_rfl fun v _ => Of_supp om!]; /-> ⊢ … = if 5 = 0 then … else if t < 2 ∨ 5 = 6 ∧ t < 4 then 0 else BB s 5 (fun u k => if k < 32 then Of s a (p + 2 ^ (6 - 5) * t) (2 * k + u) else 0) i -/ simp [h,Mu,mP, show t<4 ∧ ¬t ≤ 1 from om!]
    · so [Mu]; /-> ⊢ BB s x (fun u k => ∑ i ∈ range 4, W0 s x p a u i * 0 + if k < 32 * mP x then 0 else 0) i = 0 -/ simp [BB]
    have e : p+2^(6-x)*t = 2*(p/2+2^(6-(x+1))*t)+p%2 ∧ 2 ≤ p/2+2^(6-(x+1))*t := by clear ih X; interval_cases x <;> omega
    so [Mu,ite_self,add_zero,W0,lam,one_mul,CU_eq]; rw [← OU_step om! om! e.2, ← e.1]; split_ifs with h; rw [h]; rfl; /-> h : ¬x = 0  ⊢ OU s a s x i (p + 2 ^ (6 - x) * t) = OU s a s x i (p + 2 ^ (6 - x) * t) -/ rfl
def res (s a b : ℕ) := ∑ k<4, ∑ i<χ s 0, g3 k/3*CV s i*CU s k i a*CU s (bar k) i b+src s a b
lemma RRF (hs : s<2) (hp : p<64) (hq : q<64) : RR s (FF s t) (FF s u) p q = lam s (64*t+p)*lam s (64*u+q)*res s (64*t+p) (64*u+q) := by
  so [RR,trF,fun a i h => trF (x:=0) (i:=i) (t:=u) hs om! hq (@bar_lt a h).1,res,add_comm (64*_)]; rw [mul_add]; congr 1; /-> ⊢ ∑ i ∈ range 4, ∑ i_1 ∈ range (32 * ch s 0), g3 i / 3 * CV s i_1 * (lam s (p + 64 * t) * CU s i i_1 (p + 64 * t)) * (lam s (q + 64 * u) * CU s (bar i) i_1 (q + 64 * u)) = lam s (p + 64 * t) * lam s (q + 64 * u) * ∑ i ∈ range 4, ∑ i_1 ∈ range (32 * ch s 0), g3 i / 3 * CV s i_1 * CU s i i_1 (p + 64 * t) * CU s (bar i) i_1 (q + 64 * u) -/ sring
  --> ⊢ lam s p * lam s q * src s p q * FF s t 3 0 * FF s u 3 0 = lam s (p + 64 * t) * lam s (q + 64 * u) * src s (p + 64 * t) (q + 64 * u)
  obtain ⟨rfl,rfl⟩|h|h : t=0 ∧ u=0 ∨ 0<t ∨ 0<u := om!
  --> ⊢ lam s p * lam s q * src s p q * FF s 0 3 0 * FF s 0 3 0 = lam s (p + 64 * 0) * lam s (q + 64 * 0) * src s (p + 64 * 0) (q + 64 * 0)
  · simp [FF,dl]
  all_goals so [FF,dl0,src]; simp

end Numerics
end
end

section -- S.Final




noncomputable section
namespace Numerics
set_option maxHeartbeats 400000
open Finset Gen
variable {T : ℕ → ℕ} {s t x i j a b w : ℕ} {d : Chance.Draw}
lemma task_ok (h : task d t = 1) : ∃ u : ℕ → ℕ → ℕ → ℕ → Mat, okRun (task.T t) t = 1 ∧ if t=2 then okCross (task.T t) = 1 else if t=5 then okRadii (task.T t) = 1 else okFactor (task.T t) t = 1 ∧
    ∑ b<NB t, (if okBatch (task.T t) (task.U d t b) d t b = 1 then |∑ k<32/BS t, ∑ i<BS t, ∑ j<BS t,
      nrm t (rv (task.U d t b) d t b (BS t*k+i) (BS t*k+j)) (ev (task.U d t b) t (BS t*k+i) (BS t*k+j)) (u b k i j)| else THR t)<THR t := by
  have h := ok h; unfold nrm Aop; exact ⟨_,h⟩
lemma task_run (h : task d t = 1) : Run t (task.T t) := let ⟨_,h,_⟩ := task_ok h; ⟨.of (eqT t) (ok h).1,h⟩
def BL (s : ℕ) (l y v : Mat) := ip 64 l fun p q => 3*SS s*RR s y v p q
def AL (s : ℕ) (l : W64 → Mat) (k : W64) (c e : ℕ) := BL s (l k) (LM (task.T s) s c) (LM (task.T s) s e)
def IsK (s : ℕ) (l : W64 → Mat) := ∀ R, IsGreatest (Set.range fun y => 2*ip 64 y R-DD s y) (∑ k, ip 64 (l k) R^2)
lemma IsL.yy {f} (h : IsL s f) (v) : f (yy T s v) = ∑ c<4*χ s 7, v c*f (LM T s c) := by
  obtain ⟨c,h⟩ := h; simp only [h,pr,Numerics.yy]; /-> c : Mat;  h : ∀ (y : Mat), f y = pr s c y  ⊢ ∑ g ∈ range 4, ∑ i ∈ range (32 * ch s 7), c g i * ∑ c ∈ range (4 * (32 * ch s 7)), LM T s c g i * v c = ∑ i ∈ range (4 * (32 * ch s 7)), v i * ∑ g ∈ range 4, ∑ i_1 ∈ range (32 * ch s 7), c g i_1 * LM T s i g i_1 -/ sring
lemma IsL.mulr {f c} (h : IsL s f) : IsL s fun y => f y*c := by simpa only [mul_comm] using h.mul (c:=c)
variable [S : Static]
lemma BL_lin (hs : s<2) (l y) : IsL s (BL s l · y) ∧ IsL s (BL s l y) := by
  have := ch7 s
  --> this : 1 ≤ ch s 7
  constructor <;> refine .sum fun _ _ => .sum fun _ _ => .mul (.mul (.add (.sum fun _ _ => .sum fun _ h => ?_) ?_))
  --> x✝⁵ : x✝⁶ < 64;  x✝³ : x✝⁴ < 64;  x✝¹ : x✝² < 4;  h : x✝ < 32 * ch s 0
  --> ⊢ IsL s fun x => g3 x✝² / 3 * CV s x✝ * tr s 0 x✝⁶ x✝² x✝ x * tr s 0 x✝⁴ (bar x✝²) x✝ y
  exacts [(trL hs om! h).mul.mulr,.mulr (.mul (.at om! om!)),(trL hs om! h).mul,.mul (.at om! om!)]
lemma sample {l} (P : 0<THR s) (hs : s<2) (K : IsK s l) (h : task d s = 1) : S3 (4*χ s 7) s (AL s l) (Chance.part d s)<THR s := by
  obtain ⟨u,-,h⟩ := task_ok h; rw [if_neg om!, if_neg om!] at h; replace h := h.2
  --> u : ℕ → ℕ → ℕ → ℕ → Mat
  --> h : (∑ b ∈ range (NB s), if okBatch (task.T s) (task.U d s b) d s b = 1 then |∑ k ∈ range (32 / BS s), ∑ i ∈ range (BS s), ∑ j ∈ range (BS s), nrm s (rv (task.U d s b) d s b (BS s * k + i) (BS s * k + j)) (ev (task.U d s b) s (BS s * k + i) (BS s * k + j)) (u b k i j)| else THR s) < THR s
  have D := Nat.dvd_of_mod_eq_zero (ok (sketch hs)).2.2.2.2.1
  --> D : BS s ∣ 32
  rw [S3, Nat.mul_div_right_comm D, sMul]; refine (sL fun b hb => ?_).trans_lt h
  --> b : ℕ;  hb : b < NB s  ⊢ (long)
  replace h := (single_le_sum (fun _ _ => by positivity) (mem_range.2 hb)).trans_lt h
  --> h : (if … then … else THR s) < THR s  ⊢ (long)
  split_ifs at h ⊢ with B; swap; /-> B : ¬okBatch (task.T s) (task.U d s b) d s b = 1;  h : THR s < THR s  ⊢ ∑ j ∈ range (32 / BS s), S2 (4 * (32 * ch s 7)) (BS s) (AL s l) (Chance.part (Chance.part (Chance.part d s) (32 / BS s * b + j)) 0, Chance.part (Chance.part (Chance.part d s) (32 / BS s * b + j)) 1) ≤ THR s -/ exact h.false.elim
  --> B : okBatch (task.T s) (task.U d s b) d s b = 1
  --> h : |∑ k ∈ range (32 / BS s), ∑ i ∈ range (BS s), ∑ j ∈ range (BS s), nrm s (rv (task.U d s b) d s b (BS s * k + i) (BS s * k + j)) (ev (task.U d s b) s (BS s * k + i) (BS s * k + j)) (u b k i j)| < THR s
  --> ⊢ ∑ j ∈ range (32 / BS s), S2 (4 * (32 * ch s 7)) (BS s) (AL s l) (Chance.part (Chance.part (Chance.part d s) (32 / BS s * b + j)) 0, Chance.part (Chance.part (Chance.part d s) (32 / BS s * b + j)) 1) ≤ |∑ k ∈ range (32 / BS s), ∑ i ∈ range (BS s), ∑ j ∈ range (BS s), nrm s (rv (task.U d s b) d s b (BS s * k + i) (BS s * k + j)) (ev (task.U d s b) s (BS s * k + i) (BS s * k + j)) (u b k i j)|
  refine (sL fun k _ => sL fun i hi => sL fun j hj => ?_).trans (le_abs_self _); clear h
  --> h : task d s = 1;  k : ℕ;  x✝ : k < 32 / BS s;  i : ℕ;  hi : i < BS s;  j : ℕ;  hj : j < BS s
  --> ⊢ ∑ k_1, bil (4 * (32 * ch s 7)) (4 * (32 * ch s 7)) (AL s l k_1) (gg (Chance.part (Chance.part (Chance.part (Chance.part d s) (32 / BS s * b + k)) 0, Chance.part (Chance.part (Chance.part d s) (32 / BS s * b + k)) 1).1 i)) (gg (Chance.part (Chance.part (Chance.part (Chance.part d s) (32 / BS s * b + k)) 0, Chance.part (Chance.part (Chance.part d s) (32 / BS s * b + k)) 1).2 j)) ^ 2 ≤ …
  replace D := Nat.mul_div_cancel' D
  --> D : BS s * (32 / BS s) = 32
  have : BS s*k+BS s ≤ BS s*(32/BS s) := Nat.mul_le_mul_left _ ‹k<_›
  have G (z i) (h : i<BS s) (e : z%2=s) : gv d z (32*b+(BS s*k+i)) = gg ([z%2,32/BS s*b+k,z/2,i].foldl Chance.part d) := by
    nth_rw 1 [← D, mul_assoc, ← add_assoc, ← mul_add]; ext; /-> ⊢ gv d z (BS s * (32 / BS s * b + k) + i) x✝ = gg … x✝ -/ simp only [gv,gg,pick,e,dv h,md h,List.foldl]
  obtain ⟨y,e⟩ := (K fun p q => 3*SS s*RR s (yy (task.T s) s (gv d s (32*b+(BS s*k+i)))) (yy (task.T s) s (gv d (s+2) (32*b+(BS s*k+j)))) p q).1
  --> y : Mat
  --> e : (fun y => (2 * ip 64 y fun p q => 3 * SS s * RR s (yy (task.T s) s (gv d s (32 * b + (BS s * k + i)))) (yy (task.T s) s (gv d (s + 2) (32 * b + (BS s * k + j)))) p q) - DD s y) y = ∑ k_1, (ip 64 (l k_1) fun p q => 3 * SS s * RR s (yy (task.T s) s (gv d s (32 * b + (BS s * k + i)))) (yy (task.T s) s (gv d (s + 2) (32 * b + (BS s * k + j)))) p q) ^ 2
  refine le_trans (le_of_eq (.trans ?_ e.symm)) (nrm_ok (ok (sketch hs)).2.2.1 (fun p hp q hq => centre ⟨.of (eqU d s b) (ok B).1,hs,B⟩ om! om! (by rw [dv hi,dv hj]) hp hq) _ y)
  --> ⊢ … = ∑ k_1, (ip 64 (l k_1) fun p q => 3 * SS s * RR s (yy (task.T s) s (gv d s (32 * b + (BS s * k + i)))) (yy (task.T s) s (gv d (s + 2) (32 * b + (BS s * k + j)))) p q) ^ 2
  refine sum_congr rfl fun κ _ => ?_
  --> κ : W64;  x✝ : κ ∈ univ
  --> ⊢ bil (4 * (32 * ch s 7)) (4 * (32 * ch s 7)) (AL s l κ) … … ^ 2 = (ip 64 (l κ) …) ^ 2
  rw [← BL, (BL_lin hs _ _).1.yy, G _ _ hi om!, G _ _ hj om!]
  --> ⊢ … = (∑ c ∈ range (4 * (32 * ch s 7)), gg (List.foldl Chance.part d [s % 2, 32 / BS s * b + k, s / 2, i]) c * BL s (l κ) (LM (task.T s) s c) (yy (task.T s) s (gg (List.foldl Chance.part d [(s + 2) % 2, 32 / BS s * b + k, (s + 2) / 2, j])))) ^ 2
  simp only [(BL_lin hs _ _).2.yy,bil,AL,List.foldl, show s%2=s ∧ s/2=0 ∧ (s+2)%2=s ∧ (s+2)/2=1 from om!]; congr 1; /-> ⊢ ∑ i_1 ∈ range (4 * (32 * ch s 7)), ∑ j_1 ∈ range (4 * (32 * ch s 7)), gg (Chance.part (Chance.part … 0) i) i_1 * BL s (l κ) (LM (task.T s) s i_1) (LM (task.T s) s j_1) * gg (Chance.part (Chance.part … 1) j) j_1 = ∑ i_1 ∈ range (4 * (32 * ch s 7)), gg (Chance.part (Chance.part … 0) i) i_1 * ∑ c ∈ range (4 * (32 * ch s 7)), gg (Chance.part (Chance.part … 1) j) c * BL s (l κ) (LM (task.T s) s i_1) (LM (task.T s) s c) -/ sring
variable [Len]
def vv (s a b : ℕ) := ∑ i<χ s 0, CV s i*UU s 0 i a*UU s 0 i b
lemma mt6 : mt 6 x w = 1/2 := by
  have H (x w) (h : w<32) := ok (ok S.h).2.2.2.1 (min x N0) om! w h
  --> H : ∀ (x w : ℕ), w < 32 → ms 6 (min x 11) (w % 2) = 1 ∧ TAB 6 (min x 11) w = 1 / 2
  induction w using Nat.strong_induction_on generalizing x with | _ w ih
  --> ih : ∀ m < w, ∀ {x : ℕ}, mt 6 x m = 1 / 2
  rw [mt, ← ms_min, ← Nat.mod_mod, (H x _ om!).1]; split_ifs with h
  --> h : w < 32  ⊢ 1 * |TAB 6 (min x 11) w| = 1 / 2
  · norm_num [(H x w h).2]
  --> h : ¬w < 32  ⊢ 1 * mt 6 (x + 1) (w / 2) = 1 / 2
  rw [ih _ om!, one_mul]
lemma U0_eq (h : w<8) : U0 s i w = UU s 0 i w := have := NS_gt; (UU_low om! (h.trans (by decide))).symm
def MM (i j a : ℕ) := ∑ w<bx 0, UU 1 0 i w/2*CU 0 a j w
lemma Mx_ok [Psd1] (R : Run 2 T) (V : task d 5 = 1) (hi : i<χ 1 0) (hj : j<χ 0 0) (a) (ha : a<4) : |Mx T i j a-MM i j a| ≤ rV 1 i*rV 0 j := by
  have := bx_ge (Nat.zero_le _)
  --> this : 4096 ≤ bx 0
  have H := chain (x:=0) (g:=a) R (task_run V) rfl om! om! (dl i) (dl j)
  --> H : |dE T 6 0 a (dl i) (dl j)| ≤ cc 6 0 a * (√(VQ (task.T 5) 3 0 (dl i)) * √(VQ (task.T 5) 2 0 (dl j)))
  have B {M N i j A} (h : i<M) (k : j<N) : bil M N A (dl i) (dl j) = A i j := by simp [bil,dl,h,k]
  so [dE,bb,dM,dk,Nat.cast_zero,zero_mul,add_zero,VQ,vL,Nat.reduceMod,@ch_mod 3 1 rfl,@ch_mod 2 0 rfl,B] at H; grw [cc_le] at H
  --> H : |LinT T (EL 6 0 a) i j - Gram 6 0 (mw 6 0) a i j| ≤ 2 * (√(LinT (task.T 5) (EL 3 0 0) i i + LinT (task.T 5) (16 * DJ 3 0 + 9) i i) * √(LinT (task.T 5) (EL 2 0 0) j j + LinT (task.T 5) (16 * DJ 2 0 + 9) j j))
  refine le_trans (le_of_eq ?_) (H.trans ?_); swap
  --> ⊢ 2 * (√(LinT (task.T 5) (EL 3 0 0) i i + LinT (task.T 5) (16 * DJ 3 0 + 9) i i) * √(LinT (task.T 5) (EL 2 0 0) j j + LinT (task.T 5) (16 * DJ 2 0 + 9) j j)) ≤ rV 1 i * rV 0 j
  · obtain ⟨_,-,h⟩ := task_ok V; rw [if_neg om!, if_pos rfl] at h
    --> w✝ : ℕ → ℕ → ℕ → ℕ → Mat;  h : okRadii (task.T 5) = 1
    refine le_trans ?_ (mul_le_mul (ok h 1 om! i hi) (ok h 0 om! j hj) pos! (by unfold rV; simp only [chop_eq]; /-> ⊢ 0 ≤ 4 * Real.exp (-(↑(RV 1 i) / 8)) -/ positivity))
    --> ⊢ … ≤ √(2 * (LinT (task.T 5) (EL (2 + 1) 0 0) i i + LinT (task.T 5) (16 * DJ (2 + 1) 0 + 9) i i)) * √(2 * (LinT (task.T 5) (EL (2 + 0) 0 0) j j + LinT (task.T 5) (16 * DJ (2 + 0) 0 + 9) j j))
    rw [ Real.sqrt_mul pos!, Real.sqrt_mul pos!, mul_mul_mul_comm]; /-> ⊢ … ≤ √2 * √2 * (√… * √…) -/ simp
  --> ⊢ |Mx T i j a - MM i j a| = |LinT T (EL 6 0 a) i j - Gram 6 0 (mw 6 0) a i j|
  rw [Mx, ← sub_sub_eq_add_sub, MM, ← sIte (n:=bx 0) (m:=4) om!, ← sum_sub_distrib]; refine congrArg _ (congrArg _ (sC fun w hw => ?_))
  --> w : ℕ;  hw : w < bx 0
  --> ⊢ (UU 1 0 i w / 2 * CU 0 a j w - if w < 4 then Uf i w * Up j a w else 0) = mw 6 0 w * OU (fL 6) (a / 4 % 4) (vL 6) 0 i w * OU (fR 6) (a % 4) (6 % 4) 0 j w
  rw [mw]; split_ifs
  --> h✝ : w < 4
  --> ⊢ UU 1 0 i w / 2 * CU 0 a j w - Uf i w * Up j a w = 0 * OU (fL 6) (a / 4 % 4) (vL 6) 0 i w * OU (fR 6) (a % 4) (6 % 4) 0 j w
  · rw [CU, ap, sCut 8 om! fun _ _ _ => by rw [Cs_supp om! 2 om!, zero_mul]]; so [Uf,Up,U0_eq,Cs]; /-> ⊢ UU 1 0 i w / 2 * ∑ i ∈ range 8, Cm a w i * UU 0 0 j i - UU 1 0 i w / 2 * ∑ i ∈ range 8, Cm a w i * UU 0 0 j i = … -/ ring
  --> h✝ : ¬w < 4
  --> ⊢ UU 1 0 i w / 2 * CU 0 a j w - 0 = mt 6 0 w * OU (fL 6) (a / 4 % 4) (vL 6) 0 i w * OU (fR 6) (a % 4) (6 % 4) 0 j w
  rw [mt6, CU_eq om! om!, Nat.div_eq_of_lt ha, Nat.mod_eq_of_lt ha]; simp [OU,fL,fR,vL,@UU_mod 3 1 rfl,@UU_mod 2 0 rfl,ap.eq_1 _ (Of 2 0),Of,dl,hw]; left; /-> ⊢ UU 1 0 i w / 2 = 2⁻¹ * UU 1 0 i w -/ ring
lemma cross_ok [Psd1] (R : Run 2 T) (V : task d 5 = 1) (h : |sgn| = 1) : sgn*ip (bx 0) (vv 1) (res 0) ≤ 4/3*∑ i<χ 1 0, ∑ j<χ 0 0, crossAt T i j := by
  have : ip (bx 0) (vv 1) (res 0) = ∑ i<χ 1 0, ∑ j<χ 0 0, ∑ a<4, 4/3*CV 1 i*CV 0 j*g3 a*MM i j a*MM i j (bar a) := by
    so [ip,vv,res,src,MM,add_zero]; sring
  simp only [this,s4,mul_sum]; refine sL fun i hi => sL fun j hj => ?_
  --> i : ℕ;  hi : i < 32 * ch 1 0;  j : ℕ;  hj : j < 32 * ch 0 0
  --> ⊢ sgn * (4 / 3 * CV 1 i * CV 0 j * g3 0 * MM i j 0 * MM i j (bar 0) + 4 / 3 * CV 1 i * CV 0 j * g3 1 * MM i j 1 * MM i j (bar 1) + 4 / 3 * CV 1 i * CV 0 j * g3 2 * MM i j 2 * MM i j (bar 2) + 4 / 3 * CV 1 i * CV 0 j * g3 3 * MM i j 3 * MM i j (bar 3)) ≤ 4 / 3 * crossAt T i j
  have H := Mx_ok R V hi hj; rw [crossAt]; generalize rV 1 i*_ = e, Mx T i j = m, MM i j = M at H ⊢
  --> e : ℝ;  m M : ℕ → ℝ;  H : ∀ a < 4, |m a - M a| ≤ e
  --> ⊢ sgn * (4 / 3 * CV 1 i * CV 0 j * g3 0 * M 0 * M (bar 0) + 4 / 3 * CV 1 i * CV 0 j * g3 1 * M 1 * M (bar 1) + 4 / 3 * CV 1 i * CV 0 j * g3 2 * M 2 * M (bar 2) + 4 / 3 * CV 1 i * CV 0 j * g3 3 * M 3 * M (bar 3)) ≤ 4 / 3 * (sgn * (CV 1 i * CV 0 j) * (192 * m 0 * m 3 - m 1 * m 1 + 4 * m 2 * m 2) + |CV 1 i * CV 0 j| * e * (192 * (|m 0| + |m 3|) + 2 * |m 1| + 8 * |m 2| + 197 * e))
  have P (a b) (ha : a<4) (hb : b<4) : |sgn*(CV 1 i*CV 0 j)*((m a-M a)*(m b-M b)-m a*(m b-M b)-m b*(m a-M a))| ≤ |CV 1 i*CV 0 j| *(e*e+|m a| *e+|m b| *e) := by
    have := (abs_nonneg _).trans (H a ha)
    --> this : 0 ≤ e
    grw [abs_mul, abs_mul sgn, h, one_mul, abs_sub, abs_sub]; simp only [abs_mul]; /-> ⊢ |CV 1 i| * |CV 0 j| * (|m a - M a| * |m b - M b| + |m a| * |m b - M b| + |m b| * |m a - M a|) ≤ |CV 1 i| * |CV 0 j| * (e * e + |m a| * e + |m b| * e) -/ grw [H a ha, H b hb]
  norm_num only [g3,bar,if_true,if_false]
  --> ⊢ sgn * (4 / 3 * CV 1 i * CV 0 j * 96 * M 0 * M 3 + 4 / 3 * CV 1 i * CV 0 j * -1 * M 1 * M 1 + 4 / 3 * CV 1 i * CV 0 j * 4 * M 2 * M 2 + 4 / 3 * CV 1 i * CV 0 j * 96 * M 3 * M 0) ≤ …
  lcomb 256*(abs_le.1 (P 0 3 om! om!)).2+4/3*(abs_le.1 (P 1 1 om! om!)).1+16/3*(abs_le.1 (P 2 2 om! om!)).2
lemma weight (hs : s<2) : 0<CW s ∧ ∀ t, 0 ≤ mt (4+s) 6 t ∧ CW s ≤ mt (4+s) 6 t*om s t := by
  obtain ⟨h1,h2,h3,h4⟩ := ok (ok (ok (sketch hs)).2.2.1).1
  --> h1 : 0 < CW s;  h2 : ∀ p < 2, 1 ≤ ms (4 + s) 11 p * if s = 0 then 1 / mL p else mL p
  --> h3 : ∀ w < 16, 0 < mt (4 + s) 11 (16 + w) ∧ CT s ≤ mt (4 + s) 11 (16 + w) * mS s (16 + w)
  --> h4 : ∀ t < 544, CW s ≤ mt (4 + s) 6 t * SW s (min t (32 + t % 32)) ^ 2 * if t < 512 then mS s (t / 32) else CT s / mt (4 + s) 11 16
  generalize 4+s = c at *
  --> c : ℕ;  h2 : ∀ p < 2, 1 ≤ ms c 11 p * if s = 0 then 1 / mL p else mL p
  --> h3 : ∀ w < 16, 0 < mt c 11 (16 + w) ∧ CT s ≤ mt c 11 (16 + w) * mS s (16 + w)
  --> h4 : ∀ t < 544, CW s ≤ mt c 6 t * SW s (min t (32 + t % 32)) ^ 2 * if t < 512 then mS s (t / 32) else CT s / mt c 11 16
  --> ⊢ 0 < CW s ∧ ∀ (t : ℕ), 0 ≤ mt c 6 t ∧ CW s ≤ mt c 6 t * om s t
  have P (x w) : 0 ≤ mt c x w := by
    induction w using Nat.strong_induction_on generalizing x with | _ w ih
    --> ih : ∀ m < w, ∀ (x : ℕ), 0 ≤ mt c x m
    rw [mt]; refine mul_nonneg (ms_nn ..) ?_; split_ifs; positivity; /-> h✝ : ¬w < 32  ⊢ 0 ≤ mt c (x + 1) (w / 2) -/ exact ih _ om! _
  have Q (w) : 0< mS s w := by have := mu_pos w; unfold mS; /-> this : 0 < mu w  ⊢ 0 < if s = 0 then 1 / mu w else mu w -/ positivity
  have A (w) (h : 16 ≤ w) : CT s ≤ mt c N0 w*mS s w := by
    induction w using Nat.strong_induction_on with | _ w ih
    --> ih : ∀ m < w, 16 ≤ m → CT s ≤ mt c 11 m * mS s m
    by_cases k : w<32
    --> k : w < 32
    · simpa [h] using (h3 (w-16) om!).2
    --> k : ¬w < 32
    grw [ih (w/2) om! om!, ← one_mul (mt c _ (w/2)*_), mul_le_mul_of_nonneg_right (h2 (w%2) om!) (mul_nonneg (P ..) (Q _).le)]
    --> ⊢ (ms c 11 (w % 2) * if s = 0 then 1 / mL (w % 2) else mL (w % 2)) * (mt c 11 (w / 2) * mS s (w / 2)) ≤ mt c 11 w * mS s w
    rw [mt.eq_1 _ _ w, if_neg k, mt_min (x:=N0+1) (k:=N0) rfl, mS, mS, mu.eq_1 w, if_neg k, mL_mod (Nat.mod_mod ..)]; apply le_of_eq; /-> ⊢ (ms c 11 (w % 2) * if s = 0 then 1 / mL w else mL w) * (mt c 11 (w / 2) * if s = 0 then 1 / mu (w / 2) else mu (w / 2)) = ms c 11 (w % 2) * mt c 11 (w / 2) * if s = 0 then 1 / (mL w * mu (w / 2)) else mL w * mu (w / 2) -/ split_ifs <;> ring
  have B (k x r) : ∃ f ≥ 0, ∀ t, t%2^k = r → 16 ≤ t/2^k → mt c x t = f*mt c (x+k) (t/2^k) := by
    induction k generalizing r with
    --> ⊢ ∃ f ≥ 0, ∀ (t : ℕ), t % 2 ^ 0 = r → 16 ≤ t / 2 ^ 0 → mt c x t = f * mt c (x + 0) (t / 2 ^ 0)
    | zero => exact ⟨1,by simp⟩
    | succ k ih =>
      --> ih : ∀ (r : ℕ), ∃ f ≥ 0, ∀ (t : ℕ), t % 2 ^ k = r → 16 ≤ t / 2 ^ k → mt c x t = f * mt c (x + k) (t / 2 ^ k)
      --> ⊢ ∃ f ≥ 0, ∀ (t : ℕ), t % 2 ^ (k + 1) = r → 16 ≤ t / 2 ^ (k + 1) → mt c x t = f * mt c (x + (k + 1)) (t / 2 ^ (k + 1))
      obtain ⟨f,h,H⟩ := ih (r%2^k); refine ⟨f*ms c (x+k) (r/2^k),mul_nonneg h (ms_nn ..),?_⟩
      --> f : ℝ;  h : f ≥ 0
      --> H : ∀ (t : ℕ), t % 2 ^ k = r % 2 ^ k → 16 ≤ t / 2 ^ k → mt c x t = f * mt c (x + k) (t / 2 ^ k)
      --> ⊢ ∀ (t : ℕ), t % 2 ^ (k + 1) = r → 16 ≤ t / 2 ^ (k + 1) → mt c x t = f * ms c (x + k) (r / 2 ^ k) * …
      rintro t rfl h; rw [pow_succ, ← Nat.div_div_eq_div_mul] at h ⊢
      --> t : ℕ
      --> H : ∀ (t_1 : ℕ), t_1 % 2 ^ k = t % 2 ^ (k + 1) % 2 ^ k → 16 ≤ t_1 / 2 ^ k → mt c x t_1 = f * mt c (x + k) (t_1 / 2 ^ k)
      --> h : 16 ≤ t / 2 ^ k / 2
      --> ⊢ mt c x t = f * ms c (x + k) (t % (2 ^ k * 2) / 2 ^ k) * mt c (x + (k + 1)) (t / 2 ^ k / 2)
      rw [H t (by simp [pow_succ]) om!, mt, if_neg om!, Nat.mod_mul_right_div_self, mul_assoc, add_assoc]
  refine ⟨h1,fun t => ⟨P ..,?_⟩⟩
  --> t : ℕ  ⊢ CW s ≤ mt c 6 t * om s t
  by_cases k : t<16*M6
  --> k : t < 16 * 32
  · have := h4 t om!; /-> this : CW s ≤ mt c 6 t * SW s (min t (32 + t % 32)) ^ 2 * if t < 512 then mS s (t / 32) else CT s / mt c 11 16 -/ rwa [if_pos k, mul_assoc] at this
  --> k : ¬t < 16 * 32
  obtain ⟨f,h,H⟩ := B (N0-6) 6 (t%M6); simp only [Nat.reduceSub,Nat.reducePow,Nat.reduceAdd] at H
  --> f : ℝ;  h : f ≥ 0
  --> H : ∀ (t_1 : ℕ), t_1 % 32 = t % 32 → 16 ≤ t_1 / 32 → mt c 6 t_1 = f * mt c 11 (t_1 / 32)
  have : 0< mt c N0 16 := (h3 0 om!).1
  grw [h4 (16*M6+t%M6) om!, if_neg om!, H _ om! om!, H _ om! om!, om, show (16*M6+t%M6)/M6 = 16 from om!, A (t/M6) om!, show min (16*M6+t%M6) (M6+(16*M6+t%M6)%M6) = min t (M6+t%M6) from om!]
  --> ⊢ f * mt c 11 16 * SW s (min t (32 + t % 32)) ^ 2 * (mt c 11 (t / 32) * mS s (t / 32) / mt c 11 16) ≤ f * mt c 11 (t / 32) * (SW s (min t (32 + t % 32)) ^ 2 * mS s (t / 32))
  apply le_of_eq; /-> ⊢ f * mt c 11 16 * SW s (min t (32 + t % 32)) ^ 2 * (mt c 11 (t / 32) * mS s (t / 32) / mt c 11 16) = f * mt c 11 (t / 32) * (SW s (min t (32 + t % 32)) ^ 2 * mS s (t / 32)) -/ field
lemma dual [Psd1] [Psd2] {l} (hs : s<2) (K : IsK s l) (h : task d s = 1) (y) : 2*ip (bx 0) y (res s) ≤ Dir s y+frob (4*χ s 7) (AL s l)/(3*SS s*CW s/32)^2 := by
  have F : okFactor (task.T s) s = 1 := by obtain ⟨_,-,h⟩ := task_ok h; rw [if_neg hs.ne, if_neg om!] at h; /-> w✝ : ℕ → ℕ → ℕ → ℕ → Mat;  h : okFactor (task.T s) s = 1 ∧ (∑ b ∈ range (NB s), if okBatch (task.T s) (task.U d s b) d s b = 1 then |∑ k ∈ range (32 / BS s), ∑ i ∈ range (BS s), ∑ j ∈ range (BS s), nrm s (rv (task.U d s b) d s b (BS s * k + i) (BS s * k + j)) (ev (task.U d s b) s (BS s * k + i) (BS s * k + j)) (w✝ b k i j)| else THR s) < THR s -/ exact h.1
  have D {f} (k : IsL s f) : ∑ t<bx 6, mt (4+s) 6 t*f (FF s t)^2 ≤ ∑ c<4*χ s 7, f (LM (task.T s) s c)^2 := by
    obtain ⟨c,k⟩ := k; simp only [k]; /-> c : Mat;  k : ∀ (y : Mat), f y = pr s c y  ⊢ ∑ i ∈ range (bx 6), mt (4 + s) 6 i * pr s c (FF s i) ^ 2 ≤ ∑ i ∈ range (4 * (32 * ch s 7)), pr s c (LM (task.T s) s i) ^ 2 -/ exact dom (task_run h) hs F c
  obtain ⟨C,W⟩ := weight hs; have P := (ok (sketch hs)).2.2.2.1
  --> C : 0 < CW s;  W : ∀ (t : ℕ), 0 ≤ mt (4 + s) 6 t ∧ CW s ≤ mt (4 + s) 6 t * om s t;  P : 0 < SS s
  generalize mt (4+s) 6 = m at D W
  --> m : ℕ → ℝ;  D : ∀ {f : Mat → ℝ}, IsL s f → ∑ t ∈ range (bx 6), m t * f (FF s t) ^ 2 ≤ …
  --> W : ∀ (t : ℕ), 0 ≤ m t ∧ CW s ≤ m t * om s t
  have A : ∑ t<bx 6, ∑ u<bx 6, m t*(m u*∑ k, BL s (l k) (FF s t) (FF s u)^2) ≤ ∑ k, ∑ c<4*χ s 7, ∑ e<4*χ s 7, AL s l k c e^2 := by
    simp only [mul_sum]; rw [sum_comm_cycle]; refine sum_le_sum fun k _ => ?_
    --> k : W64;  x✝ : k ∈ univ
    --> ⊢ ∑ x ∈ range (bx 6), ∑ y ∈ range (bx 6), m x * (m y * BL s (l k) (FF s x) (FF s y) ^ 2) ≤ …
    simp only [← mul_sum]; refine (sL fun t _ => mul_le_mul_of_nonneg_left (D (BL_lin hs _ _).2) (W t).1).trans ?_
    --> ⊢ ∑ i ∈ range (bx 6), m i * ∑ c ∈ range (4 * (32 * ch s 7)), BL s (l k) (FF s i) (LM (task.T s) s c) ^ 2 ≤ …
    simp only [mul_sum]; /-> ⊢ ∑ i ∈ range (bx 6), ∑ i_1 ∈ range (4 * (32 * ch s 7)), m i * BL s (l k) (FF s i) (LM (task.T s) s i_1) ^ 2 ≤ … -/ exact sum_comm.trans_le ((sL fun _ _ => D (BL_lin hs _ _).1).trans_eq sum_comm)
  obtain ⟨-,-,E⟩ := bx_eq
  --> E : bx 0 = 64 * bx 6
  grw [frob, ← A, ip, E, sMul, Dir]; simp only [sum_div,← sum_add_distrib]; rw [mul_sum]; refine sL fun t _ => ?_
  --> t : ℕ;  x✝ : t < bx 6
  --> ⊢ 2 * ∑ j ∈ range 64, ∑ b ∈ range (64 * bx 6), y (64 * t + j) b * res s (64 * t + j) b ≤ ∑ x ∈ range (bx 6), ((om s t * om s x * DD s fun a b => y (64 * t + a) (64 * x + b) / lam s (64 * t + a) / lam s (64 * x + b)) + m t * (m x * ∑ k, BL s (l k) (FF s t) (FF s x) ^ 2) / 1024 / (3 * SS s * CW s / 32) ^ 2)
  rw [sum_comm,sMul,mul_sum]; refine sL fun u _ => ?_
  --> u : ℕ;  x✝ : u < bx 6
  --> ⊢ 2 * ∑ j ∈ range 64, ∑ x ∈ range 64, y (64 * t + x) (64 * u + j) * res s (64 * t + x) (64 * u + j) ≤ (om s t * om s u * DD s fun a b => y (64 * t + a) (64 * u + b) / lam s (64 * t + a) / lam s (64 * u + b)) + m t * (m u * ∑ k, BL s (l k) (FF s t) (FF s u) ^ 2) / 1024 / (3 * SS s * CW s / 32) ^ 2
  have L (a) : 0<lam s a := by unfold lam; /-> ⊢ 0 < if a < 64 then max 1 (LAM s a) else 1 -/ positivity
  have M (t) : 0< m t ∧ 0<om s t := (mul_pos_iff.1 (C.trans_le (W t).2)).resolve_right (·.1.not_ge (W t).1)
  obtain ⟨_,_⟩ := M t; obtain ⟨_,_⟩ := M u
  --> left✝¹ : 0 < m t;  right✝¹ : 0 < om s t;  left✝ : 0 < m u;  right✝ : 0 < om s u
  generalize e : (fun a b => y (64*t+a) (64*u+b)/lam s (64*t+a)/lam s (64*u+b)) = z
  --> z : ℕ → ℕ → ℝ
  --> e : (fun a b => y (64 * t + a) (64 * u + b) / lam s (64 * t + a) / lam s (64 * u + b)) = z
  --> ⊢ … ≤ om s t * om s u * DD s z + …
  have H := (K fun p q => 3*SS s*RR s (FF s t) (FF s u) p q).2 ⟨fun a b => om s t*om s u*(3*SS s)*z a b,rfl⟩
  --> H : ((fun y => (2 * ip 64 y fun p q => 3 * SS s * RR s (FF s t) (FF s u) p q) - DD s y) fun a b => om s t * om s u * (3 * SS s) * z a b) ≤ ∑ k, (ip 64 (l k) fun p q => 3 * SS s * RR s (FF s t) (FF s u) p q) ^ 2
  simp only [DD_mul,← BL.eq_1] at H
  --> H : 2 * BL s (fun a b => …) (FF s t) (FF s u) - (om s t * om s u * (3 * SS s)) ^ 2 * DD s z ≤ ∑ x, BL s (l x) (FF s t) (FF s u) ^ 2
  rw [show BL s _ _ _ = om s t*om s u*(3*SS s)^2*∑ b<64, ∑ a<64, y (64*t+a) (64*u+b)*res s (64*t+a) (64*u+b) from ?_] at H
  --> H : 2 * (om s t * om s u * (3 * SS s) ^ 2 * ∑ b ∈ range 64, ∑ a ∈ range 64, y (64 * t + a) (64 * u + b) * res s (64 * t + a) (64 * u + b)) - … ≤ …
  · grw [show (3*SS s*CW s/32)^2 ≤ (3*SS s/32)^2*(m t*om s t)*(m u*om s u) by grw [← (W t).2, ← (W u).2]; /-> ⊢ (3 * SS s * CW s / 32) ^ 2 ≤ (3 * SS s / 32) ^ 2 * CW s * CW s -/ linarith]
    --> ⊢ … ≤ om s t * om s u * DD s z + … / ((3 * SS s / 32) ^ 2 * (m t * om s t) * (m u * om s u))
    field_simp; /-> ⊢ (2 * ∑ i ∈ range 64, ∑ i_1 ∈ range 64, y (64 * t + i_1) (64 * u + i) * res s (64 * t + i_1) (64 * u + i)) * om s t * om s u * 1024 * 3 ^ 2 * SS s ^ 2 ≤ om s t ^ 2 * om s u ^ 2 * DD s z * 1024 * 3 ^ 2 * SS s ^ 2 + (∑ x, BL s (l x) (FF s t) (FF s u) ^ 2) * 32 ^ 2 -/ linarith only [H]
  --> ⊢ BL s (fun a b => om s t * om s u * (3 * SS s) * z a b) (FF s t) (FF s u) = om s t * om s u * (3 * SS s) ^ 2 * ∑ b ∈ range 64, ∑ a ∈ range 64, y (64 * t + a) (64 * u + b) * res s (64 * t + a) (64 * u + b)
  so [BL,ip,← e,RRF,mul_sum]; refine front1 fun b _ => sC fun a _ => ?_
  --> b : ℕ;  x✝¹ : b < 64;  a : ℕ;  x✝ : a < 64
  --> ⊢ om s t * om s u * (3 * SS s) * (y (64 * t + a) (64 * u + b) / lam s (64 * t + a) / lam s (64 * u + b)) * (3 * SS s * (lam s (64 * t + a) * lam s (64 * u + b) * res s (64 * t + a) (64 * u + b))) = om s t * om s u * (3 * SS s) ^ 2 * (y (64 * t + a) (64 * u + b) * res s (64 * t + a) (64 * u + b))
  have := L (64*t+a); have := L (64*u+b); /-> this✝ : 0 < lam s (64 * t + a);  this : 0 < lam s (64 * u + b) -/ field
lemma bound_ok [Psd1] [Psd2] (R : Run 2 T) (V : task d 5 = 1) (C : okCross T = 1) (L : lmi = 1) {t : Vec} (D : ∀ s<2, ∀ y, 2*ip (bx 0) y (res s) ≤ Dir s y+t s) (E : √(t 0*t 1) ≤ Eb)
    {v : Mat} (h0 : v 0 0 = 1) (h : ∀ a<bx 0, ∀ b<bx 0, GG (bx 0) v a b = 0) : sgn*∑ a<2, ∑ b<2, zz a*zz b/3*v a b ≤ sgn*bound := by
  obtain ⟨c1,c2,c3,c4⟩ := ok C; have := bx_ge (Nat.zero_le _)
  --> c1 : 0 < FS;  c2 : 0 < vt 0 0;  c3 : |sgn| = 1
  --> c4 : cross T / vt 0 0 + FS * Eb / vt 0 0 ≤ sgn * bound;  this : 4096 ≤ bx 0
  have V (a b) (h : a<2 ∧ b<2) : vv 0 a b = vt a b := by so [vv,vt,U0_eq]
  let e (a b) := vt 0 0*v a b-vv 0 a b
  have G (y) : ip (bx 0) y (GG (bx 0) e) = -ip (bx 0) y (res 0) := by
    have this (a b) : GG (bx 0) e a b = vt 0 0*GG (bx 0) v a b-GG (bx 0) (vv 0) a b := by unfold GG e; /-> ⊢ ∑ c ∈ range (bx 0), ∑ d ∈ range (bx 0), Gm a b c d * (vt 0 0 * v c d - vv 0 c d) = vt 0 0 * ∑ c ∈ range (bx 0), ∑ d ∈ range (bx 0), Gm a b c d * v c d - ∑ c ∈ range (bx 0), ∑ d ∈ range (bx 0), Gm a b c d * vv 0 c d -/ sring
    so [ip,this,h,res,src,mul_zero,zero_sub,add_zero]; unfold GG Gm vv CU ap Cs; so []; sring
  obtain ⟨y,Y⟩ := lmiOK L e (by simp [e,V,h0])
  --> y : Mat;  Y : 2 * ip (bx 0) y (GG (bx 0) e) + Dir 0 y + Dir 1 e ≤ 0
  have A : |ip (bx 0) e (res 1)| ≤ Eb := (Real.abs_le_sqrt <| discr fun r => by
    --> r : ℝ  ⊢ 2 * r * ip (bx 0) e (res 1) ≤ r ^ 2 * t 0 + t 1
    have H := D 1 om! fun a b => r*e a b
    --> H : 2 * ip (bx 0) (fun a b => r * e a b) (res 1) ≤ (Dir 1 fun a b => r * e a b) + t 1
    simp only [Dir,mul_div_assoc,DD_mul,mul_left_comm _ (r^2),ip,mul_assoc r,← mul_sum] at H; rw [← Dir,← ip] at H
    --> H : 2 * (r * ip (bx 0) e (res 1)) ≤ r ^ 2 * Dir 1 e + t 1
    lcomb H+r^2*(Y+D 0 om! y-2*G y)).trans E
  have B : ip (bx 0) e (res 1) = ip (bx 0) (vv 1) (GG (bx 0) e)+ip 2 e (src 1) := by
    simp only [ip,res,mul_add,sum_add_distrib]; congr 1
    --> ⊢ ∑ x ∈ range (bx 0), ∑ x_1 ∈ range (bx 0), e x x_1 * ∑ k ∈ range 4, ∑ i ∈ range (32 * ch 1 0), g3 k / 3 * CV 1 i * CU 1 k i x * CU 1 (bar k) i x_1 = ∑ a ∈ range (bx 0), ∑ b ∈ range (bx 0), vv 1 a b * GG (bx 0) e a b
    · so [GG,Gm,vv,CU,ap,Cs]; sring
    --> ⊢ ∑ x ∈ range (bx 0), ∑ x_1 ∈ range (bx 0), e x x_1 * src 1 x x_1 = ∑ a ∈ range 2, ∑ b ∈ range 2, e a b * src 1 a b
    exact (sCut 2 om! fun _ _ _ => sZ fun _ _ => by so [src,mul_zero]).trans (sC fun _ _ => sCut 2 om! fun _ _ _ => by so [src,mul_zero])
  replace A : sgn*ip (bx 0) e (res 1) ≤ Eb := by grw [le_abs_self (sgn*_), abs_mul, c3, A, one_mul]
  have F : FS*ip 2 e (src 1) = ∑ a<2, ∑ b<2, zz a*zz b/3*e a b := by simp [ip,s2,src,e,V,h0,dl]; /-> ⊢ FS * ((vt 0 0 * v 0 1 - vt 0 1) * (zz 0 * zz 1 / 3 / FS) + ((vt 0 0 * v 1 0 - vt 1 0) * (zz 1 * zz 0 / 3 / FS) + (vt 0 0 * v 1 1 - vt 1 1) * (zz 1 * zz 1 / 3 / FS))) = zz 0 * zz 1 / 3 * (vt 0 0 * v 0 1 - vt 0 1) + (zz 1 * zz 0 / 3 * (vt 0 0 * v 1 0 - vt 1 0) + zz 1 * zz 1 / 3 * (vt 0 0 * v 1 1 - vt 1 1)) -/ field
  rw [← add_div, div_le_iff₀ c2, cross] at c4; rw [B,G] at A; refine le_of_mul_le_mul_right ?_ c2
  --> c4 : sgn * ∑ p ∈ range 2, ∑ q ∈ range 2, zz p * zz q / 3 * vt p q + FS * (4 / 3) * ∑ i ∈ range (32 * ch 1 0), ∑ j ∈ range (32 * ch 0 0), crossAt T i j + FS * Eb ≤ sgn * bound * vt 0 0
  --> A : sgn * (-ip (bx 0) (vv 1) (res 0) + ip 2 e (src 1)) ≤ Eb
  --> ⊢ (sgn * ∑ a ∈ range 2, ∑ b ∈ range 2, zz a * zz b / 3 * v a b) * vt 0 0 ≤ sgn * bound * vt 0 0
  so [s2,e,V] at F c4 ⊢; lcomb c4+FS*(A+cross_ok R ‹task d 5 = 1› c3)-sgn*F
omit S [Len] in
theorem signed_bound (F : Facts) : sgn*value ≤ sgn*bound := by
  obtain ⟨p1,p2,p3,p4,P,-⟩ := F
  --> p1 : ∀ c < 3, ∀ x < 12, ∀ g < 16, x < x0 (4 + c) ∨ psd 4 fun i j => dl i j * cc (4 + c) x g * ms (if i < 2 then vL (4 + c) else c) x (i % 2) - if i < 2 ∧ 2 ≤ j then 2 * Sm (4 + c) x g i (j - 2) else 0
  --> p2 : psd 512 fun w v => Pi1 w v - dl (w % 2) (v % 2) * mL w * Pi0 (w / 2) (v / 2) - if w / 128 = 1 then Rw w v else 0
  --> p3 : psd 256 fun w v => dl w 0 * dl v 0 - Pi0 w v - if w < 128 then Rw w v else 0
  --> p4 : ∀ s < 2, 0 < THR s;  P : 1 / 10 ^ 9 < Chance.law.real {d | Passes d}
  rw [show (10:ℝ)^9 = 1000000000 by norm_num] at P
  --> P : 1 / 1000000000 < Chance.law.real {d | Passes d}
  obtain ⟨d,hd⟩ := MeasureTheory.nonempty_of_measureReal_ne_zero (P.trans' (c:=0) pos!).ne'
  --> d : Chance.Draw;  hd : d ∈ {d | Passes d}
  have T (d) (h : Passes d) (t) (ht : t<2) : task d t = 1 := by have := h.1 t om!; /-> this : (if t < 2 ∨ t = 2 ∧ task d 5 = 1 then task d t else if t = 2 then 0 else if t = 3 then lmi else if t = 4 then static else 1) = 1 -/ rwa [if_pos (.inl ht)] at this
  obtain ⟨T2,V⟩ : task d 2 = 1 ∧ task d 5 = 1 := by have := hd.1 2 om!; /-> this : (if 2 < 2 ∨ 2 = 2 ∧ task d 5 = 1 then task d 2 else if 2 = 2 then 0 else if 2 = 3 then lmi else if 2 = 4 then static else 1) = 1 -/ split_ifs at this <;> omega
  have L := hd.1 3 om!; have S := hd.1 4 om!; so [] at L S
  --> L : lmi = 1;  S : static = 1
  have : Static := ⟨S⟩; have : Psd1 := ⟨p1⟩; have : Psd2 := ⟨p2,p3⟩
  choose! l K using fun s hs => dualK (ok (@sketch s _ hs)).2.2.1
  --> l : ℕ → W64 → Mat
  --> K : ∀ s < 2, ∀ (R : Mat), IsGreatest (Set.range fun y => 2 * ip 64 y R - DD s y) (∑ k, ip 64 (l s k) R ^ 2)
  replace P := P4 (n:=fun s => 4*χ s 7) (A:=fun s => AL s (l s)) (ok S).2.2.2.2.2.2.2 P fun d h s hs => sample (p4 s hs) hs (K s hs) (T d h s om!)
  --> P : frob (4 * (32 * ch 0 7)) (AL 0 (l 0)) * frob (4 * (32 * ch 1 7)) (AL 1 (l 1)) ≤ THR 0 * THR 1 / VV
  refine value_mem (NS+12) fun n hn p hp => ?_
  --> n : ℕ;  hn : n ≥ NS + 12;  p : Finset ℕ → ℝ;  hp : Problem.Stationary n p
  --> ⊢ (sgn * ∑ S ∈ Problem.states n, if 1 ∈ S then 0 else p S) ≤ sgn * bound
  let _ : Len := ⟨n,hn⟩
  obtain ⟨v,h0,h,e⟩ := moments hp om!
  --> v : Mat;  h0 : v 0 0 = 1;  h : ∀ a < 2 ^ n, ∀ b < 2 ^ n, GG (2 ^ n) v a b = 0
  --> e : (∑ S ∈ Problem.states n, if 1 ∈ S then 0 else p S) = ∑ a ∈ range 2, ∑ b ∈ range 2, zz a * zz b / 3 * v a b
  obtain ⟨_,-,C⟩ := task_ok T2
  --> w✝ : ℕ → ℕ → ℕ → ℕ → Mat
  --> C : if 2 = 2 then okCross (task.T 2) = 1 else if 2 = 5 then okRadii (task.T 2) = 1 else okFactor (task.T 2) 2 = 1 ∧ (∑ b ∈ range (NB 2), if okBatch (task.T 2) (task.U d 2 b) d 2 b = 1 then |∑ k ∈ range (32 / BS 2), ∑ i ∈ range (BS 2), ∑ j ∈ range (BS 2), nrm 2 (rv (task.U d 2 b) d 2 b (BS 2 * k + i) (BS 2 * k + j)) (ev (task.U d 2 b) 2 (BS 2 * k + i) (BS 2 * k + j)) (w✝ b k i j)| else THR 2) < THR 2
  rw [if_pos rfl] at C; rw [e]
  --> C : okCross (task.T 2) = 1
  --> ⊢ sgn * ∑ a ∈ range 2, ∑ b ∈ range 2, zz a * zz b / 3 * v a b ≤ sgn * bound
  refine bound_ok (task_run T2) V C L (fun s hs => dual hs (K s hs) (T d hd s om!)) ?_ h0 h
  --> ⊢ √(frob (4 * (32 * ch 0 7)) (AL 0 (l 0)) / (3 * SS 0 * CW 0 / 32) ^ 2 * (frob (4 * (32 * ch 1 7)) (AL 1 (l 1)) / (3 * SS 1 * CW 1 / 32) ^ 2)) ≤ Eb
  have Q (s) (hs : s<2) : 0<3*SS s*CW s/32 := by have := (weight hs).1; have := (ok (sketch hs)).2.2.2.1; /-> this✝ : 0 < CW s;  this : 0 < SS s -/ positivity
  have := mul_pos (Q 0 om!) (Q 1 om!)
  --> this : 0 < 3 * SS 0 * CW 0 / 32 * (3 * SS 1 * CW 1 / 32)
  grw [div_mul_div_comm, P, ← mul_pow, Real.sqrt_div' _ pos!, Real.sqrt_sq this.le, Eb]

end Numerics
end
end

theorem main : Facts → Lower (0.20284918466961359549758496) :=
  fun h => by have := Numerics.signed_bound h; unfold Numerics.sgn Numerics.bound at this; unfold Lower; /-> this : -1 * value ≤ -1 * 0.20284918466961359549758496  ⊢ 0.20284918466961359549758496 ≤ value -/ linarith
```

## Numerical facts for the upper bound

The proof assumes some finite numerical facts, as the proposition `Facts`, with their definitions in the namespace `Numerics`. They were checked in ball arithmetic by a generated program, which isn't shown.

Some assertions are random. `Passes d` says that those hold for a draw `d` of independent uniform numbers, whose law is `Chance.law`. Of them, `Facts` says only that they hold with probability above 10⁻⁹.

## Proof for the upper bound

What is the same as in the lower bound's proof, or nearly so, is left out.

```lean
-- Left out here: 478 repetitive declarations (digT, OpT, sizeT, …, signed_bound).

theorem main : Facts → Upper (0.20284918466961361579421284) :=
  fun h => by have := Numerics.signed_bound h; unfold Numerics.sgn Numerics.bound at this; unfold Upper; /-> this : 1 * value ≤ 1 * 0.20284918466961361579421284  ⊢ value ≤ 0.20284918466961361579421284 -/ linarith
```
